# The fourth virial coefficient of the Lennard-Jones gas: bounds proved in Lean

## Problem

I want a rigorous lower bound on the fourth virial coefficient B₄ of the classical Lennard-Jones gas, which is defined by the series p/kT = ρ + B₂ρ² + B₃ρ³ + B₄ρ⁴ + … for its pressure. The pair potential is v(r) = 4(1/r¹² − 1/r⁶), and the temperature is kT = 1.3, close to the critical point. With Mayer's function fᵢⱼ = exp(−v(rᵢⱼ)/kT) − 1 and particle 0 at the origin, B₄ is the nine-dimensional integral −(1/8) ∫ f₀₁f₁₂f₂₃f₃₀ (3 + 6f₀₂ + f₀₂f₁₃) d³r₁ d³r₂ d³r₃. The known value, from my own numerical integration, is 2.911618.

## Result

The exact value is between 2.911617730205733787159953042161 and 2.911617730205733787159953062055. The bounds differ by 6.8e-27 of the upper one. The known value quoted above is only approximate.

## The claim in Lean 4

```lean
import Mathlib

open MeasureTheory

abbrev Space := EuclideanSpace ℝ (Fin 3)

/-- The temperature, in units of the well's depth. -/
noncomputable def temperature : ℝ := 1.3

/-- The attraction falls off as `1 / r ^ power`, and the repulsion as the square of that. -/
abbrev power : ℕ := 6

/-- The energy of two atoms that are `r` apart. -/
noncomputable def pair (r : ℝ) : ℝ := 4 * (1 / r ^ (2 * power) - 1 / r ^ power)

/-- Mayer's function of two atoms at `x` and `y`. -/
noncomputable def mayer (x y : Space) : ℝ := Real.exp (-pair ‖x - y‖ / temperature) - 1

/-- The sum of the doubly connected graphs on four atoms: three rings, six rings with a diagonal, and
the complete graph. Graphs that differ only in their labels have the same integral. -/
noncomputable def graphs (a b c d : Space) : ℝ :=
  mayer a b * mayer b c * mayer c d * mayer d a * (3 + 6 * mayer a c + mayer a c * mayer b d)

/-- The fourth virial coefficient is at least `bound`. -/
def Claim (bound : ℝ) : Prop :=
  bound ≤ -(∫ x : Fin 3 → Space, graphs 0 (x 0) (x 1) (x 2)) / 8
```

## Numerical facts

These assertions were checked in ball arithmetic. The proof assumes them, as the proposition `Facts` about exact real numbers, with their definitions in the namespace `Numerics`. A body of `...` stands for an array in the certificate.

```python
# Written by solver/run.sh. A complex number z is the pair z_r, z_i. solver/README.md explains the argument.
bits = 320
temp = real(1.3)
pwr = 6

def par(i: Nat) -> Nat: ...
def tolerance(i: Nat) -> Real: ...

# ---- Complex arithmetic. pk, pre and pim give z ** (-3/2), and cpw gives Re(y x ** n).
def mr(a_r: Real, a_i: Real, b_r: Real, b_i: Real) -> Real:
    return a_r * b_r - a_i * b_i
def mi(a_r: Real, a_i: Real, b_r: Real, b_i: Real) -> Real:
    return a_r * b_i + a_i * b_r
def dr(a_r: Real, a_i: Real, b_r: Real, b_i: Real) -> Real:
    return (a_r * b_r + a_i * b_i) / (b_r * b_r + b_i * b_i)
def di(a_r: Real, a_i: Real, b_r: Real, b_i: Real) -> Real:
    return (a_i * b_r - a_r * b_i) / (b_r * b_r + b_i * b_i)
def cabs(a_r: Real, a_i: Real) -> Real:
    return sqrt(a_r * a_r + a_i * a_i)
def pk(x: Real, m: Real) -> Real:
    return 1 / (m * m * m * sqrt(2 * (m + x)))
def pre(a_r: Real, a_i: Real, m: Real, k: Real) -> Real:
    return k * (a_r * (a_r + m) - a_i * a_i)
def pim(a_r: Real, a_i: Real, m: Real, k: Real) -> Real:
    return -(k * a_i * (a_r + a_r + m))
def rpw(w_r: Real, w_i: Real, x_r: Real, x_i: Real) -> Real:
    y_m = cabs(x_r, x_i)
    y_k = pk(x_r, y_m)
    y_r = pre(x_r, x_i, y_m, y_k)
    y_i = pim(x_r, x_i, y_m, y_k)
    return mr(w_r, w_i, y_r, y_i)
def ipw(w_r: Real, w_i: Real, x_r: Real, x_i: Real) -> Real:
    y_m = cabs(x_r, x_i)
    y_k = pk(x_r, y_m)
    y_r = pre(x_r, x_i, y_m, y_k)
    y_i = pim(x_r, x_i, y_m, y_k)
    return mi(w_r, w_i, y_r, y_i)
def cpw(n: Nat, x_r: Real, x_i: Real, y_r: Real, y_i: Real) -> Real:
    return y_r if n == 0 else (mr(y_r, y_i, x_r, x_i) if n == 1 else (cpw(n // 2, mr(x_r, x_i, x_r, x_i), mi(x_r, x_i, x_r, x_i), y_r, y_i) if n % 2 == 0 else cpw(n // 2, mr(x_r, x_i, x_r, x_i), mi(x_r, x_i, x_r, x_i), mr(y_r, y_i, x_r, x_i), mi(y_r, y_i, x_r, x_i))))
def spw(n: Nat, x_r: Real, x_i: Real, y_r: Real, y_i: Real) -> Real:
    return cpw(n, x_r, x_i, y_i, -y_r)
def cp1(n: Nat, x_r: Real, x_i: Real) -> Real:
    return cpw(n, x_r, x_i, 1, 0)
def sp1(n: Nat, x_r: Real, x_i: Real) -> Real:
    return spw(n, x_r, x_i, 1, 0)
pi32 = pi * sqrt(pi)

# ---- Sums of Gaussians. 0: f to full accuracy. 7, 1, 2, 8: ever shorter fits of f. 3: a fit of f * f. 9: a fit of 6.
# The others are combinations: 4 = 3 * (0) - 2 * (1), 5 = 0 - 1, 6 = 0 - 2, 10 = 0 - 8, 11 = 2 - 8, 12 = 6 - 9, 13 = 7 - 1, 14 = 0 - 7.
def size(t: Nat) -> Nat: ...
def raw(t: Nat, i: Nat, c: Nat, k: Nat) -> Real: ...
def mate(t: Nat, i: Nat) -> Nat: ...
def key(t: Nat, i: Nat) -> Nat: ...
maxn = par(0)
@table(15, maxn)
def ex_r(t: Nat, i: Nat) -> Real:
    return sum(raw(t, i, 0, k) for k in range(4))
@table(15, maxn)
def ex_i(t: Nat, i: Nat) -> Real:
    return sum(raw(t, i, 1, k) for k in range(4))
@table(15, maxn)
def co_r(t: Nat, i: Nat) -> Real:
    return sum(raw(t, i, 2, k) for k in range(4))
@table(15, maxn)
def co_i(t: Nat, i: Nat) -> Real:
    return sum(raw(t, i, 3, k) for k in range(4))
assert all(0 < ex_r(t, i) and mate(t, i) < size(t) and mate(t, mate(t, i)) == i and ex_r(t, mate(t, i)) == ex_r(t, i) and ex_i(t, mate(t, i)) == -ex_i(t, i) and co_r(t, mate(t, i)) == co_r(t, i) and co_i(t, mate(t, i)) == -co_i(t, i) for t in range(15) for i in range(size(t)))
def other(j: Nat) -> Nat:
    return 2 if j == 2 else (8 if j == 3 or j == 4 else (9 if j == 5 else (7 if j == 7 else 1)))
def first(j: Nat) -> Nat:
    return 2 if j == 4 else (6 if j == 5 else (7 if j == 6 else 0))
def dest(j: Nat) -> Nat:
    return 4 + j if j < 3 else 7 + j
def wa(j: Nat) -> Real:
    return real(3) if j == 0 else real(1)
def wb(j: Nat) -> Real:
    return -2 if j == 0 else -1
assert all(size(dest(j)) == size(first(j)) + size(other(j)) and all(ex_r(dest(j), i) == ex_r(first(j), i) and ex_i(dest(j), i) == ex_i(first(j), i) and co_r(dest(j), i) == wa(j) * co_r(first(j), i) and co_i(dest(j), i) == wa(j) * co_i(first(j), i) for i in range(size(first(j)))) and all(ex_r(dest(j), size(first(j)) + i) == ex_r(other(j), i) and ex_i(dest(j), size(first(j)) + i) == ex_i(other(j), i) and co_r(dest(j), size(first(j)) + i) == wb(j) * co_r(other(j), i) and co_i(dest(j), size(first(j)) + i) == wb(j) * co_i(other(j), i) for i in range(size(other(j)))) for j in range(8))
def direct(t: Nat, z_r: Real, z_i: Real, w_r: Real, w_i: Real) -> Real:
    return sum(rpw(mr(w_r, w_i, co_r(t, e), co_i(t, e)), mi(w_r, w_i, co_r(t, e), co_i(t, e)), ex_r(t, e) + z_r, ex_i(t, e) + z_i) for e in range(size(t)))
@table(15)
def nrm(t: Nat) -> Real:
    return sqrt(pi32 * sum(direct(t, ex_r(t, i), ex_i(t, i), co_r(t, i), co_i(t, i)) for i in range(size(t))))

# ---- |f - sum (7 s)| <= eps(s) / (1 + r ** 2) for s = 0 and 1, by Newton interpolation on panels.
def pan(i: Nat) -> Real: ...
def rho(i: Nat) -> Real: ...
def hot(i: Nat) -> Nat: ...
def act(s: Nat, i: Nat, e: Nat) -> Nat: ...
def npan(s: Nat) -> Nat: ...
def eps(s: Nat) -> Real: ...
def frac(j: Nat) -> Real: ...
order = par(2)
def boltz(r: Real) -> Real:
    return exp(-(4 * (1 / r ** (2 * pwr) - 1 / r ** pwr)) / temp)
def width(i: Nat) -> Real:
    return pan(i + 1) - pan(i)
def node(i: Nat, j: Nat) -> Real:
    return pan(i) + width(i) * frac(j)
def resid(s: Nat, i: Nat, r: Real) -> Real:
    x = r ** 2
    return (real(0) if hot(i) == 0 else boltz(r)) - 1 - sum(real(0) if act(s, i, e) == 0 else exp(-ex_r(7 * s, e) * x) * (co_r(7 * s, e) * cos(ex_i(7 * s, e) * x) + co_i(7 * s, e) * sin(ex_i(7 * s, e) * x)) for e in range(size(7 * s)))
@table(2, par(1), order)
def sample(s: Nat, i: Nat, j: Nat) -> Real:
    return resid(s, i, node(i, j))
@table(2, par(1), order, order)
def divd(s: Nat, i: Nat, k: Nat, j: Nat) -> Real:
    return sample(s, i, j) if k == 0 else (real(0) if j < k else (divd(s, i, k - 1, j) - divd(s, i, k - 1, k - 1)) / (node(i, j) - node(i, k - 1)))
def big(s: Nat, i: Nat) -> Real:
    return (real(0) if hot(i) == 0 else exp(4 * (1 / (pan(i) - rho(i)) ** (2 * pwr) + 1 / (pan(i) - rho(i)) ** pwr) / temp)) + 1 + sum(real(0) if act(s, i, e) == 0 else cabs(co_r(7 * s, e), co_i(7 * s, e)) * exp(-ex_r(7 * s, e) * pan(i) ** 2 + cabs(ex_r(7 * s, e), ex_i(7 * s, e)) * (rho(i) * (2 * pan(i) + rho(i)))) for e in range(size(7 * s)))
def rest(s: Nat, i: Nat) -> Real:
    return (boltz(pan(i + 1)) if hot(i) == 0 else real(0)) + sum(cabs(co_r(7 * s, e), co_i(7 * s, e)) * exp(-ex_r(7 * s, e) * pan(i) ** 2) if act(s, i, e) == 0 else real(0) for e in range(size(7 * s)))
assert all(0 <= pan(i) and 0 < width(i) and width(i) < rho(i) and (pan(i + 1) <= 1 if hot(i) == 0 else rho(i) < pan(i)) and (sum(abs(divd(s, i, k, k)) * width(i) ** k for k in range(order)) + big(s, i) * (2 / (rho(i) - width(i))) ** order * width(i) ** order + rest(s, i)) * (1 + pan(i + 1) ** 2) <= eps(s) for s in range(2) for i in range(npan(s)))
def far(s: Nat) -> Real:
    return pan(npan(s))
fsup = exp(1 / temp)
assert 0 < temp and 4 <= pwr and pan(0) == 0 and all(0 <= frac(j) and frac(j) <= 1 and all(frac(j) != frac(k) for k in range(j)) for j in range(order)) and all(1 <= far(s) and all(2 <= ex_r(7 * s, e) * far(s) ** 2 for e in range(size(7 * s))) and (fsup * (4 / temp) / far(s) ** pwr + sum(cabs(co_r(7 * s, e), co_i(7 * s, e)) * exp(-ex_r(7 * s, e) * far(s) ** 2) for e in range(size(7 * s)))) * (1 + far(s) ** 2) <= eps(s) for s in range(2))

# ---- Laguerre coefficients of the sums, about coarse centres (roots) and then about fine centres (cells).
def rlist(r: Nat) -> Nat: ...
def rz_r(r: Nat) -> Real: ...
def rz_i(r: Nat) -> Real: ...
def up(c: Nat) -> Nat: ...
def cz_r(c: Nat) -> Real: ...
def cz_i(c: Nat) -> Real: ...
# Three ragged arrays: the cells' coefficients, the terms of their shifts, and the roots' blocks of 16 coefficients.
def span(s: Nat, c: Nat) -> Nat: ...
def off(s: Nat, c: Nat) -> Nat: ...
def own(s: Nat, j: Nat) -> Nat: ...
def total(s: Nat) -> Nat: ...
def pos(s: Nat, j: Nat) -> Nat:
    return j - off(s, own(s, j))
nroot = par(3)
ncell = par(4)
maxk = par(5)
@table(maxk + 70)
def poch(k: Nat) -> Real:
    return real(1) if k == 0 else poch(k - 1) * (k + 1 / 2)
@table(maxk + 70)
def fact(k: Nat) -> Real:
    return factorial(k)
def coef(n: Nat, i: Nat) -> Real:
    return poch(n + i) / (poch(n) * fact(i))
@table(maxk + 1, 65)
def cft(n: Nat, i: Nat) -> Real:
    return coef(n, i)
@table(maxk + 1)
def cf0(n: Nat) -> Real:
    return coef(0, n)
@table(maxk + 1)
def scal(n: Nat) -> Real:
    return 1 / (poch(n) * fact(n))
@table(nroot, par(6))
def RU_r(r: Nat, e: Nat) -> Real:
    return dr(ex_r(rlist(r), e) - rz_r(r), ex_i(rlist(r), e) + rz_i(r), ex_r(rlist(r), e) + rz_r(r), ex_i(rlist(r), e) + rz_i(r))
@table(nroot, par(6))
def RU_i(r: Nat, e: Nat) -> Real:
    return di(ex_r(rlist(r), e) - rz_r(r), ex_i(rlist(r), e) + rz_i(r), ex_r(rlist(r), e) + rz_r(r), ex_i(rlist(r), e) + rz_i(r))
@table(nroot, par(6))
def RW_r(r: Nat, e: Nat) -> Real:
    return rpw(co_r(rlist(r), e), co_i(rlist(r), e), (ex_r(rlist(r), e) + rz_r(r)) / (2 * rz_r(r)), (ex_i(rlist(r), e) + rz_i(r)) / (2 * rz_r(r)))
@table(nroot, par(6))
def RW_i(r: Nat, e: Nat) -> Real:
    return ipw(co_r(rlist(r), e), co_i(rlist(r), e), (ex_r(rlist(r), e) + rz_r(r)) / (2 * rz_r(r)), (ex_i(rlist(r), e) + rz_i(r)) / (2 * rz_r(r)))
@table(nroot, 16, par(6))
def RP_r(r: Nat, k: Nat, e: Nat) -> Real:
    return cp1(k, RU_r(r, e), RU_i(r, e)) if e < size(rlist(r)) else real(0)
@table(nroot, 16, par(6))
def RP_i(r: Nat, k: Nat, e: Nat) -> Real:
    return sp1(k, RU_r(r, e), RU_i(r, e)) if e < size(rlist(r)) else real(0)
@table(total(2), par(6))
def RQ_r(j: Nat, e: Nat) -> Real:
    return cpw(16 * pos(2, j), RU_r(own(2, j), e), RU_i(own(2, j), e), RW_r(own(2, j), e), RW_i(own(2, j), e)) if e < size(rlist(own(2, j))) else real(0)
@table(total(2), par(6))
def RQ_i(j: Nat, e: Nat) -> Real:
    return spw(16 * pos(2, j), RU_r(own(2, j), e), RU_i(own(2, j), e), RW_r(own(2, j), e), RW_i(own(2, j), e)) if e < size(rlist(own(2, j))) else real(0)
@table(nroot, maxk)
def RA_r(r: Nat, k: Nat) -> Real:
    return poch(k) * sum(mr(RQ_r(off(2, r) + k // 16, e), RQ_i(off(2, r) + k // 16, e), RP_r(r, k % 16, e), RP_i(r, k % 16, e)) for e in range(size(rlist(r)))) if k // 16 < span(2, r) else real(0)
@table(nroot, maxk)
def RA_i(r: Nat, k: Nat) -> Real:
    return poch(k) * sum(mi(RQ_r(off(2, r) + k // 16, e), RQ_i(off(2, r) + k // 16, e), RP_r(r, k % 16, e), RP_i(r, k % 16, e)) for e in range(size(rlist(r)))) if k // 16 < span(2, r) else real(0)
def gap_r(c: Nat) -> Real:
    return cz_r(c) + rz_r(up(c))
def gap_i(c: Nat) -> Real:
    return cz_i(c) - rz_i(up(c))
@table(ncell)
def CB_r(c: Nat) -> Real:
    return dr(cz_r(c) - rz_r(up(c)), cz_i(c) - rz_i(up(c)), gap_r(c), gap_i(c))
@table(ncell)
def CB_i(c: Nat) -> Real:
    return di(cz_r(c) - rz_r(up(c)), cz_i(c) - rz_i(up(c)), gap_r(c), gap_i(c))
@table(ncell)
def CP_r(c: Nat) -> Real:
    return dr(rz_r(up(c)) - cz_r(c), cz_i(c) - rz_i(up(c)), gap_r(c), gap_i(c))
@table(ncell)
def CP_i(c: Nat) -> Real:
    return di(rz_r(up(c)) - cz_r(c), cz_i(c) - rz_i(up(c)), gap_r(c), gap_i(c))
@table(ncell)
def CQ_r(c: Nat) -> Real:
    return dr(4 * rz_r(up(c)) * cz_r(c), 0, mr(gap_r(c), gap_i(c), gap_r(c), gap_i(c)), mi(gap_r(c), gap_i(c), gap_r(c), gap_i(c)))
@table(ncell)
def CQ_i(c: Nat) -> Real:
    return di(4 * rz_r(up(c)) * cz_r(c), 0, mr(gap_r(c), gap_i(c), gap_r(c), gap_i(c)), mi(gap_r(c), gap_i(c), gap_r(c), gap_i(c)))
@table(ncell)
def CY_r(c: Nat) -> Real:
    return rpw(1, 0, gap_r(c) / (2 * cz_r(c)), gap_i(c) / (2 * cz_r(c)))
@table(ncell)
def CY_i(c: Nat) -> Real:
    return ipw(1, 0, gap_r(c) / (2 * cz_r(c)), gap_i(c) / (2 * cz_r(c)))
@table(total(1))
def TB_r(j: Nat) -> Real:
    return cp1(pos(1, j), CB_r(own(1, j)), CB_i(own(1, j))) / fact(pos(1, j))
@table(total(1))
def TB_i(j: Nat) -> Real:
    return sp1(pos(1, j), CB_r(own(1, j)), CB_i(own(1, j))) / fact(pos(1, j))
@table(total(0))
def TP_r(j: Nat) -> Real:
    return cp1(pos(0, j), CP_r(own(0, j)), CP_i(own(0, j))) / fact(pos(0, j))
@table(total(0))
def TP_i(j: Nat) -> Real:
    return sp1(pos(0, j), CP_r(own(0, j)), CP_i(own(0, j))) / fact(pos(0, j))
@table(total(0))
def TV_r(j: Nat) -> Real:
    r = up(own(0, j))
    k = pos(0, j)
    o = off(1, own(0, j))
    return sum(mr(RA_r(r, k + i), RA_i(r, k + i), TB_r(o + i), TB_i(o + i)) for i in range(span(1, own(0, j))))
@table(total(0))
def TV_i(j: Nat) -> Real:
    r = up(own(0, j))
    k = pos(0, j)
    o = off(1, own(0, j))
    return sum(mi(RA_r(r, k + i), RA_i(r, k + i), TB_r(o + i), TB_i(o + i)) for i in range(span(1, own(0, j))))
@table(total(0))
def TS_r(j: Nat) -> Real:
    return scal(pos(0, j)) * cpw(pos(0, j), CQ_r(own(0, j)), CQ_i(own(0, j)), mr(CY_r(own(0, j)), CY_i(own(0, j)), TV_r(j), TV_i(j)), mi(CY_r(own(0, j)), CY_i(own(0, j)), TV_r(j), TV_i(j)))
@table(total(0))
def TS_i(j: Nat) -> Real:
    return scal(pos(0, j)) * spw(pos(0, j), CQ_r(own(0, j)), CQ_i(own(0, j)), mr(CY_r(own(0, j)), CY_i(own(0, j)), TV_r(j), TV_i(j)), mi(CY_r(own(0, j)), CY_i(own(0, j)), TV_r(j), TV_i(j)))
@table(total(0))
def TA_r(j: Nat) -> Real:
    k = pos(0, j)
    o = off(0, own(0, j))
    return poch(k) * fact(k) * sum(mr(TS_r(o + i), TS_i(o + i), TP_r(o + (k - i)), TP_i(o + (k - i))) for i in range(k + 1))
@table(total(0))
def TA_i(j: Nat) -> Real:
    k = pos(0, j)
    o = off(0, own(0, j))
    return poch(k) * fact(k) * sum(mi(TS_r(o + i), TS_i(o + i), TP_r(o + (k - i)), TP_i(o + (k - i))) for i in range(k + 1))
@table(total(0))
def TA_s(j: Nat) -> Real:
    return TA_r(j) + TA_i(j)
@table(ncell, 48)
def TH_r(c: Nat, k: Nat) -> Real:
    return TA_r(off(0, c) + k) / fact(k) if k < span(0, c) else real(0)
@table(ncell, 48)
def TH_i(c: Nat, k: Nat) -> Real:
    return TA_i(off(0, c) + k) / fact(k) if k < span(0, c) else real(0)
def bessel(t: Nat, x: Real) -> Real:
    return nrm(t) * sqrt(2 * x * sqrt(2 * x) / pi32)
@table(ncell)
def cerr(c: Nat) -> Real:
    return cabs(CY_r(c), CY_i(c)) * (bessel(rlist(up(c)), rz_r(up(c))) * (coef(span(0, c), span(1, c)) * cabs(CB_r(c), CB_i(c)) ** span(1, c)) / (1 - cabs(CB_r(c), CB_i(c))) ** 2 * max(real(1), cabs(CQ_r(c), CQ_i(c)) / (1 - cabs(CB_r(c), CB_i(c))) + cabs(CP_r(c), CP_i(c))) ** span(0, c))
@table(ncell)
def cmax(c: Nat) -> Real:
    return bessel(rlist(up(c)), cz_r(c)) + cerr(c)
@table(ncell)
def eta(c: Nat) -> Real:
    return cerr(c) / cmax(c)
assert all(0 < rz_r(r) and rlist(r) < 15 and all(own(2, off(2, r) + k) == r for k in range(span(2, r))) for r in range(nroot))
assert all(up(c) < nroot and 0 < cz_r(c) and cabs(CB_r(c), CB_i(c)) < 1 and 0 < cmax(c) and span(0, c) + span(1, c) <= 16 * span(2, up(c)) and all(own(s, off(s, c) + k) == c for s in range(2) for k in range(span(s, c))) for c in range(ncell))

# ---- Choices of cells and of orders. The proof needs nothing about them, since the resulting errors are tested.
def top(t: Nat) -> Nat: ...
def axis(v: Nat) -> Nat: ...
def child(v: Nat) -> Nat: ...
def cut(v: Nat) -> Real: ...
def lc(n: Nat, i: Nat) -> Nat: ...
def find(fuel: Nat, v: Nat, x: Real, y: Real) -> Nat:
    return 0 if fuel == 0 else (child(v) if axis(v) == 2 else find(fuel - 1, child(v) + ((0 if x < cut(v) else 1) if axis(v) == 0 else (0 if y < cut(v) else 1)), x, y))
def steps(k: Nat, x: Real, b: Real, tol: Real) -> Nat:
    return 0 if k == 0 else (0 if x < tol else 1 + steps(k - 1, x * b, b, tol))
def leaps(k: Nat, x: Real, y: Real, b: Real, b4: Real, tol: Real) -> Nat:
    return 0 if k == 0 else (steps(4, x, b, tol) if y < tol else 4 + leaps(k - 1, y, y * b4, b, b4, tol))
def degree(k: Nat, x: Real, b: Real, tol: Real) -> Nat:
    b2 = b * b
    b4 = b2 * b2
    return leaps(k // 4, x, x * b4, b, b4, tol)
def whole(step: Nat, k: Nat, x: Real) -> Nat:
    return k if step == 0 else whole(step // 2, k if x < k + step else k + step, x)
tiny = tolerance(4)
def decay(x: Real) -> Nat:
    return 1 + whole(4096, 0, -256 * log(x + tiny) - 1)
def refine(m: Nat, n: Nat, lw: Nat, lg: Nat, la: Nat) -> Nat:
    return min(m, (lw + lc(n, m) - n * lg + la - 1) // la)
def terms(m: Nat, n: Nat, lw: Nat, lg: Nat, la: Nat) -> Nat:
    return refine(refine(refine(refine(m, n, lw, lg, la), n, lw, lg, la), n, lw, lg, la), n, lw, lg, la)
def most(n: Nat, lw: Nat, lg: Nat, la: Nat) -> Nat:
    return 1 + max(max(terms(63, n // 16, lw, lg, la), terms(63, n // 8, lw, lg, la)), max(terms(63, n // 4, lw, lg, la), terms(63, n // 2, lw, lg, la)))
def centre(t: Nat, x: Real, B_r: Real, B_i: Real, C_r: Real, C_i: Real) -> Nat:
    return find(99, top(t), sqrt(B_r * (B_r - C_r / x) - (C_i / (x + x)) ** 2), B_i - C_i / (x + x))
def partner(t: Nat, P_r: Real, P_i: Real, B_r: Real, B_i: Real, C_r: Real, C_i: Real) -> Nat:
    return find(99, top(t), B_r - dr(C_r, C_i, P_r, P_i), B_i - di(C_r, C_i, P_r, P_i))

# ---- phi is Re(w sum c (x (a + z)) ** (-3/2)), to within tol.
def horner(k: Nat, c: Nat, b_r: Real, b_i: Real, x_r: Real, x_i: Real, v_r: Real, v_i: Real) -> Real:
    return mr(v_r, v_i, x_r, x_i) if k == 0 else horner(k - 1, c, b_r, b_i, mr(x_r, x_i, b_r, b_i) + TH_r(c, k - 1), mi(x_r, x_i, b_r, b_i) + TH_i(c, k - 1), v_r, v_i)
def phi2(t: Nat, c: Nat, z_r: Real, z_i: Real, w_r: Real, w_i: Real, x_r: Real, x_i: Real, b_r: Real, b_i: Real, v_r: Real, v_i: Real, tol: Real) -> Real:
    a = cabs(b_r, b_i)
    W = (abs(v_r) + abs(v_i)) * cmax(c) / (1 - a) ** 2
    m = degree(min(48, span(0, c)), 9 * W, a, tol)
    return horner(m, c, b_r, b_i, 0, 0, v_r, v_i) if c < ncell and rlist(up(c)) == t and m <= span(0, c) and a < 1 and W * (cf0(m) * a ** m + eta(c)) < tol else direct(t, z_r, z_i, rpw(w_r, w_i, x_r, x_i), ipw(w_r, w_i, x_r, x_i))
def phi1(t: Nat, c: Nat, z_r: Real, z_i: Real, w_r: Real, w_i: Real, x_r: Real, x_i: Real, d_r: Real, d_i: Real, tol: Real) -> Real:
    p_r = mr(x_r, x_i, d_r, d_i)
    p_i = mi(x_r, x_i, d_r, d_i)
    y_m = cabs(p_r, p_i)
    y_k = pk(p_r, y_m)
    y_r = pre(p_r, p_i, y_m, y_k)
    y_i = pim(p_r, p_i, y_m, y_k)
    s = 2 * cz_r(c) / (d_r * d_r + d_i * d_i)
    return phi2(t, c, z_r, z_i, w_r, w_i, x_r, x_i, 1 - s * d_r, s * d_i, mr(w_r, w_i, y_r, y_i), mi(w_r, w_i, y_r, y_i), tol)
def phi(t: Nat, z_r: Real, z_i: Real, w_r: Real, w_i: Real, x_r: Real, x_i: Real, tol: Real) -> Real:
    c = find(99, top(t), z_r, z_i)
    return phi1(t, c, z_r, z_i, w_r, w_i, x_r, x_i, z_r + cz_r(c), z_i - cz_i(c), tol)

# ---- psi is Re(w sum sum c c' ((a + A) (a' + B) - C) ** (-3/2)), to within tol.
def single(t: Nat, x_r: Real, x_i: Real, B_r: Real, B_i: Real, C_r: Real, C_i: Real, w_r: Real, w_i: Real, tol: Real) -> Real:
    return phi(t, B_r - dr(C_r, C_i, x_r, x_i), B_i - di(C_r, C_i, x_r, x_i), w_r, w_i, x_r, x_i, tol)
def termwise(l: Nat, t: Nat, A_r: Real, A_i: Real, B_r: Real, B_i: Real, C_r: Real, C_i: Real, w_r: Real, w_i: Real, tol: Real) -> Real:
    share = tol / size(l)
    return sum(single(t, ex_r(l, e) + A_r, ex_i(l, e) + A_i, B_r, B_i, C_r, C_i, mr(w_r, w_i, co_r(l, e), co_i(l, e)), mi(w_r, w_i, co_r(l, e), co_i(l, e)), share) for e in range(size(l)))
def singles(t: Nat, A_r: Real, A_i: Real, B_r: Real, B_i: Real, C_r: Real, C_i: Real, w_r: Real, w_i: Real, tol: Real) -> Real:
    return termwise(t, t, A_r, A_i, B_r, B_i, C_r, C_i, w_r, w_i, tol)
def serr(a: Real, b: Real, g: Real, n0: Nat, x1: Nat, x2: Nat, lw: Nat, lg: Nat, la: Nat, lb: Nat) -> Real:
    @table(x1 + 1)
    def pa(i: Nat) -> Real:
        return a ** i
    @table(x2 + 1)
    def pb(i: Nat) -> Real:
        return b ** i
    @table(min(8, n0))
    def g1(i: Nat) -> Real:
        return g ** i
    @table((n0 + 7) // 8)
    def g8(i: Nat) -> Real:
        return g ** (8 * i)
    def one(n: Nat, i: Nat, j: Nat) -> Real:
        return cf0(n) * (g8(n // 8) * g1(n % 8)) * (cft(n, i) * pa(i) + cft(n, j) * pb(j))
    return sum(one(n, terms(x1, n, lw, lg, la), terms(x2, n, lw, lg, lb)) for n in range(n0))
def join(g_r: Real, g_i: Real, p1: Real, p2: Real, p3: Real, q1: Real, q2: Real, q3: Real) -> Real:
    u_r = p1 - p2
    u_i = p3 - p1 - p2
    v_r = q1 - q2
    v_i = q3 - q1 - q2
    return mr(g_r, g_i, mr(u_r, u_i, v_r, v_i), mi(u_r, u_i, v_r, v_i))
def sval(o1: Nat, o2: Nat, a_r: Real, a_i: Real, b_r: Real, b_i: Real, g_r: Real, g_i: Real, v_r: Real, v_i: Real, n0: Nat, x1: Nat, x2: Nat, lw: Nat, lg: Nat, la: Nat, lb: Nat) -> Real:
    a4_r = cp1(4, a_r, a_i)
    a4_i = sp1(4, a_r, a_i)
    b4_r = cp1(4, b_r, b_i)
    b4_i = sp1(4, b_r, b_i)
    g8_r = cp1(8, g_r, g_i)
    g8_i = sp1(8, g_r, g_i)
    @table(4)
    def al_r(i: Nat) -> Real:
        return cp1(i, a_r, a_i)
    @table(4)
    def al_i(i: Nat) -> Real:
        return sp1(i, a_r, a_i)
    @table((x1 + 3) // 4)
    def ah_r(i: Nat) -> Real:
        return cp1(i, a4_r, a4_i)
    @table((x1 + 3) // 4)
    def ah_i(i: Nat) -> Real:
        return sp1(i, a4_r, a4_i)
    @table(x1)
    def pa_r(i: Nat) -> Real:
        return mr(ah_r(i // 4), ah_i(i // 4), al_r(i % 4), al_i(i % 4)) / fact(i)
    @table(x1)
    def pa_i(i: Nat) -> Real:
        return mi(ah_r(i // 4), ah_i(i // 4), al_r(i % 4), al_i(i % 4)) / fact(i)
    @table(x1)
    def pa_s(i: Nat) -> Real:
        return pa_r(i) + pa_i(i)
    @table(4)
    def bl_r(i: Nat) -> Real:
        return cp1(i, b_r, b_i)
    @table(4)
    def bl_i(i: Nat) -> Real:
        return sp1(i, b_r, b_i)
    @table((x2 + 3) // 4)
    def bh_r(i: Nat) -> Real:
        return cp1(i, b4_r, b4_i)
    @table((x2 + 3) // 4)
    def bh_i(i: Nat) -> Real:
        return sp1(i, b4_r, b4_i)
    @table(x2)
    def pb_r(i: Nat) -> Real:
        return mr(bh_r(i // 4), bh_i(i // 4), bl_r(i % 4), bl_i(i % 4)) / fact(i)
    @table(x2)
    def pb_i(i: Nat) -> Real:
        return mi(bh_r(i // 4), bh_i(i // 4), bl_r(i % 4), bl_i(i % 4)) / fact(i)
    @table(x2)
    def pb_s(i: Nat) -> Real:
        return pb_r(i) + pb_i(i)
    @table(min(8, n0))
    def gl_r(i: Nat) -> Real:
        return cp1(i, g_r, g_i)
    @table(min(8, n0))
    def gl_i(i: Nat) -> Real:
        return sp1(i, g_r, g_i)
    @table((n0 + 7) // 8)
    def gh_r(i: Nat) -> Real:
        return cpw(i, g8_r, g8_i, v_r, v_i)
    @table((n0 + 7) // 8)
    def gh_i(i: Nat) -> Real:
        return spw(i, g8_r, g8_i, v_r, v_i)
    def one(n: Nat, k: Nat, m: Nat) -> Real:
        return scal(n) * join(mr(gh_r(n // 8), gh_i(n // 8), gl_r(n % 8), gl_i(n % 8)), mi(gh_r(n // 8), gh_i(n // 8), gl_r(n % 8), gl_i(n % 8)), sum(TA_r(o1 + (n + i)) * pa_r(i) for i in range(k)), sum(TA_i(o1 + (n + i)) * pa_i(i) for i in range(k)), sum(TA_s(o1 + (n + i)) * pa_s(i) for i in range(k)), sum(TA_r(o2 + (n + i)) * pb_r(i) for i in range(m)), sum(TA_i(o2 + (n + i)) * pb_i(i) for i in range(m)), sum(TA_s(o2 + (n + i)) * pb_s(i) for i in range(m)))
    return sum(one(n, terms(x1, n, lw, lg, la), terms(x2, n, lw, lg, lb)) for n in range(n0))
def psi3(t: Nat, c1: Nat, c2: Nat, A_r: Real, A_i: Real, B_r: Real, B_i: Real, C_r: Real, C_i: Real, w_r: Real, w_i: Real, a_r: Real, a_i: Real, b_r: Real, b_i: Real, g_r: Real, g_i: Real, v_r: Real, v_i: Real, na: Real, nb: Real, ng: Real, W: Real, n0: Nat, x1: Nat, x2: Nat, lw: Nat, lg: Nat, la: Nat, lb: Nat, tol: Real) -> Real:
    return sval(off(0, c1), off(0, c2), a_r, a_i, b_r, b_i, g_r, g_i, v_r, v_i, n0, x1, x2, lw, lg, la, lb) if c1 < ncell and c2 < ncell and rlist(up(c1)) == t and rlist(up(c2)) == t and n0 + x1 <= span(0, c1) and n0 + x2 <= span(0, c2) and na < 1 and nb < 1 and ng < 1 and W * (serr(na, nb, ng, n0, x1, x2, lw, lg, la, lb) + (cf0(n0) * ng ** n0 + (eta(c1) + eta(c2))) / (1 - ng) ** 2) < tol else singles(t, A_r, A_i, B_r, B_i, C_r, C_i, w_r, w_i, tol)
def psi2(t: Nat, c1: Nat, c2: Nat, A_r: Real, A_i: Real, B_r: Real, B_i: Real, C_r: Real, C_i: Real, w_r: Real, w_i: Real, a_r: Real, a_i: Real, b_r: Real, b_i: Real, g_r: Real, g_i: Real, v_r: Real, v_i: Real, tol: Real) -> Real:
    na = cabs(a_r, a_i)
    nb = cabs(b_r, b_i)
    ng = cabs(g_r, g_i) / ((1 - na) * (1 - nb))
    W = cabs(v_r, v_i) * (cmax(c1) * cmax(c2) / ((1 - na) * (1 - nb)) ** 2)
    la = decay(na)
    lb = decay(nb)
    lg = decay(ng)
    l0 = whole(32768, 0, 256 * log(W / tol) + 290)
    l1 = whole(32768, 0, 256 * log(W / tol / (1 - ng) ** 2) + 230)
    n0 = 0 if l1 == 0 else min(maxk, (l1 + lc(min(maxk, 2 + l1 // lg), 0) + lg - 1) // lg)
    lw = l0 + 2 * lc(n0, 0)
    return psi3(t, c1, c2, A_r, A_i, B_r, B_i, C_r, C_i, w_r, w_i, a_r, a_i, b_r, b_i, g_r, g_i, v_r, v_i, na, nb, ng, W, n0, most(n0, lw, lg, la), most(n0, lw, lg, lb), lw, lg, la, lb, tol)
def psi1(t: Nat, c1: Nat, c2: Nat, A_r: Real, A_i: Real, B_r: Real, B_i: Real, C_r: Real, C_i: Real, w_r: Real, w_i: Real, P_r: Real, P_i: Real, Q_r: Real, Q_i: Real, X_r: Real, X_i: Real, Y_r: Real, Y_i: Real, tol: Real) -> Real:
    D_r = mr(P_r, P_i, Q_r, Q_i) - C_r
    D_i = mi(P_r, P_i, Q_r, Q_i) - C_i
    x_r = dr(X_r, X_i, D_r, D_i)
    x_i = di(X_r, X_i, D_r, D_i)
    y_r = dr(Y_r, Y_i, D_r, D_i)
    y_i = di(Y_r, Y_i, D_r, D_i)
    z_r = mr(x_r, x_i, y_r, y_i)
    z_i = mi(x_r, x_i, y_r, y_i)
    p_m = cabs(D_r, D_i)
    p_k = pk(D_r, p_m)
    p_r = pre(D_r, D_i, p_m, p_k)
    p_i = pim(D_r, D_i, p_m, p_k)
    return psi2(t, c1, c2, A_r, A_i, B_r, B_i, C_r, C_i, w_r, w_i, 1 - mr(x_r, x_i, Q_r, Q_i), -mi(x_r, x_i, Q_r, Q_i), 1 - mr(y_r, y_i, P_r, P_i), -mi(y_r, y_i, P_r, P_i), mr(z_r, z_i, C_r, C_i), mi(z_r, z_i, C_r, C_i), mr(w_r, w_i, p_r, p_i), mi(w_r, w_i, p_r, p_i), tol)
def psi(t: Nat, A_r: Real, A_i: Real, B_r: Real, B_i: Real, C_r: Real, C_i: Real, w_r: Real, w_i: Real, tol: Real) -> Real:
    c1 = centre(t, B_r, A_r, A_i, C_r, C_i)
    c2 = partner(t, A_r + cz_r(c1), A_i - cz_i(c1), B_r, B_i, C_r, C_i)
    return psi1(t, c1, c2, A_r, A_i, B_r, B_i, C_r, C_i, w_r, w_i, A_r + cz_r(c1), A_i - cz_i(c1), B_r + cz_r(c2), B_i - cz_i(c2), 2 * cz_r(c1), 0, 2 * cz_r(c2), 0, tol)
# Where the series would be slow, sum 4 is split into sum 1, which is short, and three times sum 5, which is small.
def split(A_r: Real, A_i: Real, B_r: Real, B_i: Real, C_r: Real, C_i: Real, w_r: Real, w_i: Real, tol: Real) -> Real:
    return termwise(1, 4, A_r, A_i, B_r, B_i, C_r, C_i, w_r, w_i, tol / 3) + 3 * termwise(1, 5, B_r, B_i, A_r, A_i, C_r, C_i, w_r, w_i, tol / 9) + 9 * psi(5, A_r, A_i, B_r, B_i, C_r, C_i, w_r, w_i, tol / 27)
def slower(g: Real, c: Real, w: Real) -> Nat:
    return 1 if 1 < w * exp((par(7) + 3 / 4) * log(g) - 3 / 4 * log(c)) else 0
def slow(A_r: Real, A_i: Real, B_r: Real, B_i: Real, C_r: Real, C_i: Real, w_r: Real, w_i: Real, tol: Real) -> Nat:
    c = cabs(C_r, C_i)
    x = c / (2 * A_r * B_r - C_r)
    return 0 if x < 0.8765 else slower(x / (1 + sqrt(1 - x * x)), c, cabs(w_r, w_i) / tol)
def best(t: Nat, A_r: Real, A_i: Real, B_r: Real, B_i: Real, C_r: Real, C_i: Real, w_r: Real, w_i: Real, tol: Real) -> Real:
    return split(A_r, A_i, B_r, B_i, C_r, C_i, w_r, w_i, tol) if t == 4 and slow(A_r, A_i, B_r, B_i, C_r, C_i, w_r, w_i, tol) == 1 else psi(t, A_r, A_i, B_r, B_i, C_r, C_i, w_r, w_i, tol)

# ---- The complete graph, with sum t on two opposite or adjacent edges, and sum l on the other four.
def quad(t: Nat, s_r: Real, s_i: Real, p_r: Real, p_i: Real, q_r: Real, q_i: Real, A_r: Real, A_i: Real, B_r: Real, B_i: Real, C_r: Real, C_i: Real, w_r: Real, w_i: Real, tol: Real) -> Real:
    x_r = dr(p_r, p_i, s_r, s_i)
    x_i = di(p_r, p_i, s_r, s_i)
    y_r = dr(q_r, q_i, s_r, s_i)
    y_i = di(q_r, q_i, s_r, s_i)
    E_r = C_r - mr(x_r, x_i, q_r, q_i)
    E_i = C_i - mi(x_r, x_i, q_r, q_i)
    z_m = cabs(s_r, s_i)
    z_k = pk(s_r, z_m)
    z_r = pre(s_r, s_i, z_m, z_k)
    z_i = pim(s_r, s_i, z_m, z_k)
    return best(t, A_r - mr(x_r, x_i, p_r, p_i), A_i - mi(x_r, x_i, p_r, p_i), B_r - mr(y_r, y_i, q_r, q_i), B_i - mi(y_r, y_i, q_r, q_i), mr(E_r, E_i, E_r, E_i), mi(E_r, E_i, E_r, E_i), mr(w_r, w_i, z_r, z_i), mi(w_r, w_i, z_r, z_i), tol)
def opp(t: Nat, a_r: Real, a_i: Real, b_r: Real, b_i: Real, c_r: Real, c_i: Real, d_r: Real, d_i: Real, w_r: Real, w_i: Real, tol: Real) -> Real:
    return quad(t, a_r + b_r + c_r + d_r, a_i + b_i + c_i + d_i, a_r + c_r, a_i + c_i, -(c_r + d_r), -(c_i + d_i), a_r + c_r, a_i + c_i, c_r + d_r, c_i + d_i, -c_r, -c_i, w_r, w_i, tol)
def adj(t: Nat, a_r: Real, a_i: Real, b_r: Real, b_i: Real, c_r: Real, c_i: Real, d_r: Real, d_i: Real, w_r: Real, w_i: Real, tol: Real) -> Real:
    return quad(t, a_r + c_r + d_r, a_i + c_i + d_i, -d_r, -d_i, -c_r, -c_i, b_r + d_r, b_i + d_i, b_r + c_r, b_i + c_i, -b_r, -b_i, w_r, w_i, tol)
def four_r(l: Nat, i: Nat, j: Nat, k: Nat, m: Nat) -> Real:
    return mr(mr(co_r(l, i), co_i(l, i), co_r(l, j), co_i(l, j)), mi(co_r(l, i), co_i(l, i), co_r(l, j), co_i(l, j)), mr(co_r(l, k), co_i(l, k), co_r(l, m), co_i(l, m)), mi(co_r(l, k), co_i(l, k), co_r(l, m), co_i(l, m)))
def four_i(l: Nat, i: Nat, j: Nat, k: Nat, m: Nat) -> Real:
    return mi(mr(co_r(l, i), co_i(l, i), co_r(l, j), co_i(l, j)), mi(co_r(l, i), co_i(l, i), co_r(l, j), co_i(l, j)), mr(co_r(l, k), co_i(l, k), co_r(l, m), co_i(l, m)), mi(co_r(l, k), co_i(l, k), co_r(l, m), co_i(l, m)))
def half(x: Nat, y: Nat) -> Nat:
    return 2 if x < y else (1 if x == y else 0)
def wconj(l: Nat, i: Nat, j: Nat, k: Nat, m: Nat) -> Nat:
    return half(key(l, i) + key(l, j) + key(l, k) + key(l, m), key(l, mate(l, i)) + key(l, mate(l, j)) + key(l, mate(l, k)) + key(l, mate(l, m)))
def wopp(l: Nat, i: Nat, j: Nat, k: Nat, m: Nat) -> Nat:
    return wconj(l, i, j, k, m) * half(key(l, i) + key(l, m), key(l, j) + key(l, k)) * half(i, m) * half(j, k)
def wadj(l: Nat, i: Nat, j: Nat, k: Nat, m: Nat) -> Nat:
    return wconj(l, i, j, k, m) * half(k, m)
def sopp(t: Nat, l: Nat, tol: Real) -> Real:
    @table(size(l), size(l))
    def row(i: Nat, j: Nat) -> Real:
        return sum(real(0) if wopp(l, i, j, k, m) == 0 else wopp(l, i, j, k, m) * opp(t, ex_r(l, i), ex_i(l, i), ex_r(l, j), ex_i(l, j), ex_r(l, k), ex_i(l, k), ex_r(l, m), ex_i(l, m), four_r(l, i, j, k, m), four_i(l, i, j, k, m), tol) for k in range(size(l)) for m in range(size(l)))
    return sum(row(i, j) for i in range(size(l)) for j in range(size(l)))
def sadj(t: Nat, l: Nat, tol: Real) -> Real:
    @table(size(l), size(l))
    def row(i: Nat, j: Nat) -> Real:
        return sum(real(0) if wadj(l, i, j, k, m) == 0 else wadj(l, i, j, k, m) * adj(t, ex_r(l, i), ex_i(l, i), ex_r(l, j), ex_i(l, j), ex_r(l, k), ex_i(l, k), ex_r(l, m), ex_i(l, m), four_r(l, i, j, k, m), four_i(l, i, j, k, m), tol) for k in range(size(l)) for m in range(size(l)))
    return sum(row(i, j) for i in range(size(l)) for j in range(size(l)))
# The same with sums a, b, c, d on the four edges. The two edges with sum t are opposite if s is 0.
def wconj4(a: Nat, b: Nat, c: Nat, d: Nat, i: Nat, j: Nat, k: Nat, m: Nat) -> Nat:
    return half(key(a, i) + key(b, j) + key(c, k) + key(d, m), key(a, mate(a, i)) + key(b, mate(b, j)) + key(c, mate(c, k)) + key(d, mate(d, m)))
def wmix(s: Nat, a: Nat, b: Nat, c: Nat, d: Nat, i: Nat, j: Nat, k: Nat, m: Nat) -> Nat:
    return ((half(j, k) if b == c else 1) if s == 0 else (half(k, m) if c == d else 1)) * wconj4(a, b, c, d, i, j, k, m)
def mix(s: Nat, t: Nat, a: Nat, b: Nat, c: Nat, d: Nat, tol: Real, i: Nat, j: Nat, k: Nat, m: Nat) -> Real:
    x_r = mr(co_r(a, i), co_i(a, i), co_r(b, j), co_i(b, j))
    x_i = mi(co_r(a, i), co_i(a, i), co_r(b, j), co_i(b, j))
    y_r = mr(co_r(c, k), co_i(c, k), co_r(d, m), co_i(d, m))
    y_i = mi(co_r(c, k), co_i(c, k), co_r(d, m), co_i(d, m))
    w_r = mr(x_r, x_i, y_r, y_i)
    w_i = mi(x_r, x_i, y_r, y_i)
    return opp(t, ex_r(a, i), ex_i(a, i), ex_r(b, j), ex_i(b, j), ex_r(c, k), ex_i(c, k), ex_r(d, m), ex_i(d, m), w_r, w_i, tol) if s == 0 else adj(t, ex_r(a, i), ex_i(a, i), ex_r(b, j), ex_i(b, j), ex_r(c, k), ex_i(c, k), ex_r(d, m), ex_i(d, m), w_r, w_i, tol)
def smix(s: Nat, t: Nat, a: Nat, b: Nat, c: Nat, d: Nat, tol: Real) -> Real:
    @table(size(a), size(b))
    def row(i: Nat, j: Nat) -> Real:
        return sum(real(0) if wmix(s, a, b, c, d, i, j, k, m) == 0 else wmix(s, a, b, c, d, i, j, k, m) * mix(s, t, a, b, c, d, tol, i, j, k, m) for k in range(size(c)) for m in range(size(d)))
    return sum(row(i, j) for i in range(size(a)) for j in range(size(b)))
assert 0 < tolerance(1) and 0 < tolerance(2) and 0 < tolerance(3)

# ---- The rings, with and without a diagonal. u is sum 3, and v and w are the convolution squares of sums 0 and 7.
def tri(t: Nat, z_r: Real, z_i: Real, w_r: Real, w_i: Real) -> Real:
    return singles(t, z_r, z_i, z_r, z_i, mr(z_r, z_i, z_r, z_i), mi(z_r, z_i, z_r, z_i), w_r, w_i, tolerance(3))
def tri2(a_r: Real, a_i: Real, b_r: Real, b_i: Real, w_r: Real, w_i: Real) -> Real:
    s_r = a_r + b_r
    s_i = a_i + b_i
    p_r = mr(a_r, a_i, b_r, b_i)
    p_i = mi(a_r, a_i, b_r, b_i)
    return tri(7, dr(p_r, p_i, s_r, s_i), di(p_r, p_i, s_r, s_i), rpw(w_r, w_i, s_r, s_i), ipw(w_r, w_i, s_r, s_i))
def wpair(t: Nat, i: Nat, j: Nat) -> Nat:
    return half(key(7, i) + key(t, j), key(7, mate(7, i)) + key(t, mate(t, j)))
def wring(i: Nat, j: Nat) -> Nat:
    return wpair(7, i, j) * half(i, j)
def overlap(t: Nat) -> Real:
    return pi32 ** 2 * sum(tri(t, ex_r(3, i), ex_i(3, i), co_r(3, i), co_i(3, i)) for i in range(size(3)))
def weighted(t: Nat) -> Real:
    return pi32 * sum(direct(t, ex_r(3, i) + ex_r(3, j), ex_i(3, i) + ex_i(3, j), mr(co_r(3, i), co_i(3, i), co_r(3, j), co_i(3, j)), mi(co_r(3, i), co_i(3, i), co_r(3, j), co_i(3, j))) for i in range(size(3)) for j in range(size(3)))
ww = show(pi32 ** 3 * sum(real(0) if wring(i, j) == 0 else wring(i, j) * tri2(ex_r(7, i), ex_i(7, i), ex_r(7, j), ex_i(7, j), mr(co_r(7, i), co_i(7, i), co_r(7, j), co_i(7, j)), mi(co_r(7, i), co_i(7, i), co_r(7, j), co_i(7, j))) for i in range(size(7)) for j in range(size(7))))
uv = show(overlap(0))
fuv = show(pi32 ** 2 * sum(real(0) if wpair(3, i, j) == 0 else wpair(3, i, j) * tri(0, ex_r(7, i) + ex_r(3, j), ex_i(7, i) + ex_i(3, j), mr(co_r(7, i), co_i(7, i), co_r(3, j), co_i(3, j)), mi(co_r(7, i), co_i(7, i), co_r(3, j), co_i(3, j))) for i in range(size(7)) for j in range(size(3))))
eww = pi32 ** 3 * (real(size(7)) * size(7) * tolerance(3))
euv = pi32 ** 2 * (real(size(3)) * tolerance(3))
efuv = pi32 ** 2 * (real(size(7)) * size(3) * tolerance(3))
def envelope(s: Nat) -> Real:
    return 4 * fsup * (1 + 4 / temp) + eps(s) * (1 + far(s) ** 2)
def econv(s: Nat) -> Real:
    return 160 * eps(s) * envelope(s)
top3 = 3 + 6 * fsup
rings = show(3 * (2 * uv - nrm(3) ** 2) + 6 * (weighted(0) + 2 * (fuv - weighted(7))))
erings = show(6 * euv + 12 * efuv + 2 * (top3 + 6) * (show(ww + eww - 2 * (overlap(7) - euv) + nrm(3) ** 2) + 20 * econv(1) ** 2) + (top3 + 6 * eps(1)) * econv(0) * (20 + nrm(3) ** 2) + 6 * (eps(0) + eps(1) ** 2) * nrm(3) ** 2)

kopp = show(pi32 ** 3 * (sopp(13, 2, tolerance(2)) + 4 * smix(0, 13, 9, 8, 8, 8, tolerance(2))))
kadj = show(pi32 ** 3 * sadj(13, 2, tolerance(2)))
kmix = show(pi32 ** 3 * (smix(1, 13, 9, 8, 8, 8, tolerance(2)) + smix(1, 13, 8, 9, 8, 8, tolerance(2)) + 2 * smix(1, 13, 8, 8, 9, 8, tolerance(2))))
kmain = show(pi32 ** 3 * sopp(4, 1, tolerance(1)))
cap = max(nrm(0) + 5 * eps(0), max(max(nrm(2), nrm(8)), nrm(5)))
cap1 = max(nrm(5), nrm(13))
cap2 = max(nrm(6), nrm(9))
full = kmain + 12 * (kadj + kmix) - 6 * kopp
eseries = show(pi32 ** 3 * (real(size(1)) ** 4 * tolerance(1) + (18 * real(size(2)) ** 4 + 72 * real(size(8)) ** 3 * size(9)) * tolerance(2)))
esecond = show(36 * cap1 * nrm(14) * cap ** 4 + 72 * cap1 ** 2 * cap ** 2 * (nrm(12) * cap + 3 / 2 * cap2 * (nrm(10) + nrm(11))))
ethird = show(109 * (nrm(5) ** 3 * cap ** 3))
efull = show(eseries + esecond + ethird + 6 * (5 * eps(0) * cap ** 5))
value = show(-(rings + full) / 8)
error = show((erings + efull) / 8)
assert 2.911617730205733787159953042161 <= value - error and value + error < 2.911617730205733787159953062055
```

The certificate's arrays, by value or by size: rlist: 771; rz_r: 771; rz_i: 771; up: 13037; cz_r: 13037; cz_i: 13037; span: 3 × 13037; off: 3 × 13037; own: 3 × 1879444; total = [1879444, 1450696, 13387]; top = [0, 0, 0, 0, 2333, 14526, 0, 17147, 0, 0, 0, 0, 0, 18054, 0]; axis: 26069; child: 26069; cut: 26069; lc: 642 × 65; pan: 2920; rho: 2919; hot: 2919; act: 2 × 2919 × 377; npan = [2919, 2236]; eps = [9.937191704782601e-36, 2.0772467161982874e-21]; frac: 42; raw: 15 × 557 × 4 × 4; mate: 15 × 557; key: 15 × 557; size = [377, 72, 36, 136, 449, 449, 413, 180, 15, 90, 392, 51, 503, 252, 557]; tolerance = [0.0, 4.441006089045281e-36, 1.3743556788663969e-36, 8.025637208549132e-37, 1e-13]; par = [557, 2919, 42, 771, 13037, 641, 449, 210].

The calls to `show` printed:

```text
[33.64312722090179339827279 +/- 2.76e-24]
[33.64312722090179339827280 +/- 7.78e-25]
[-20.91551388541863862548608 +/- 2.03e-24]
[-24.56370164980645155809794 +/- 4.39e-24]
[1.170770682836157667820541e-28 +/- 3.92e-53]
[5.194688294147785878949531e-27 +/- 2.15e-52]
[-1.494011169703520579807275e-27 +/- 1.51e-52]
[-2.250720807189910770595622e-26 +/- 4.98e-51]
[-8.714512938375565359003641e-31 +/- 4.10e-56]
[1.270759808160581260818320 +/- 2.32e-25]
[3.296899921113696408558745e-26 +/- 4.18e-51]
[4.132202022280053237517317e-26 +/- 3.99e-50]
[8.019048309745096000687864e-29 +/- 4.65e-54]
[7.437128676883742183030903e-26 +/- 4.39e-50]
[2.911617730205733787159953 +/- 5.22e-26]
[9.945746882873150963657320e-27 +/- 5.33e-51]
```

## Proof

Comments that start with `-->` or `/->` are Lean's own output: what is new in the first goal and its hypotheses before the next tactic, apart from very long entries. In them, … is a subterm that hasn't changed since that goal or hypothesis was last shown.

```lean
/-! The power `z ^ (-3/2)`, its binomial series, and truncation errors. -/
noncomputable section
namespace V
open Numerics Finset ComplexConjugate

def pw (z : ℂ) : ℂ := ⟨pre z.re z.im ‖z‖ (pk z.re ‖z‖), pim z.re z.im ‖z‖ (pk z.re ‖z‖)⟩

lemma norm_mul_self (z : ℂ) : ‖z‖ * ‖z‖ = z.re * z.re + z.im * z.im := by
  rw [Complex.norm_mul_self_eq_normSq, Complex.normSq_apply]

lemma pw_eq {z : ℂ} (h : z ∈ Complex.slitPlane) : pw z = (z ^ (3 / 2 : ℂ))⁻¹ := by
  have hm := norm_mul_self z
  --> hm : ‖z‖ * ‖z‖ = z.re * z.re + z.im * z.im
  have hn : 0 < ‖z‖ := norm_pos_iff.2 (Complex.slitPlane_ne_zero h)
  have h1 : 0 < ‖z‖ + z.re := by
    rcases h with h | h
    --> h : 0 < z.re
    · linarith
    --> h : z.im ≠ 0
    · have := Complex.abs_re_lt_norm.2 h
      --> this : |z.re| < ‖z‖
      linarith [neg_abs_le z.re]
  obtain ⟨q, hq⟩ : ∃ q, q = √(2 * (‖z‖ + z.re)) := ⟨_, rfl⟩
  have q0 : 0 < q := by rw [hq]; /-> ⊢ 0 < √(2 * (‖z‖ + z.re)) -/ positivity
  have q2 : q ^ 2 = 2 * (‖z‖ + z.re) := by rw [hq, Real.sq_sqrt (by linarith)]
  have q0' : (q : ℂ) ≠ 0 := by exact_mod_cast q0.ne'
  have m0' : (‖z‖ : ℂ) ≠ 0 := by exact_mod_cast hn.ne'
  have q2' : (q : ℂ) ^ 2 = 2 * ‖z‖ + (z + conj z) := by
    rw [Complex.add_conj]; norm_cast; /-> ⊢ q ^ 2 = 2 * ‖z‖ + 2 * z.re -/ linarith
  have m2 : z * conj z = (‖z‖ : ℂ) ^ 2 := Complex.mul_conj' z
  have s2 : ((z + ‖z‖) / q) ^ 2 = z := by
    field_simp; /-> ⊢ (z + ↑‖z‖) ^ 2 = z * ↑q ^ 2 -/ linear_combination (-z) * q2' - m2
  have sr : 0 < ((z + ‖z‖) / q).re := by
    rw [Complex.div_ofReal_re]; apply div_pos _ q0; simp; /-> ⊢ 0 < z.re + ‖z‖ -/ linarith
  have e1 : z ^ (3 / 2 : ℂ) = z * ((z + ‖z‖) / q) := by
    have := Complex.sq_cpow_two_inv sr
    --> this : (((z + ↑‖z‖) / ↑q) ^ 2) ^ 2⁻¹ = (z + ↑‖z‖) / ↑q
    rw [s2] at this
    --> this : z ^ 2⁻¹ = (z + ↑‖z‖) / ↑q
    rw [show (3 / 2 : ℂ) = 1 + 2⁻¹ by norm_num, Complex.cpow_add _ _ (Complex.slitPlane_ne_zero h),
      this, Complex.cpow_one]
  have e2 : pw z = (pk z.re ‖z‖ : ℝ) * (conj z * (conj z + ‖z‖)) := by
    apply Complex.ext <;> simp [pw, pre, pim]
    --> ⊢ -(pk z.re ‖z‖ * z.im * (z.re + z.re + ‖z‖)) = pk z.re ‖z‖ * (-(z.re * z.im) + -(z.im * (z.re + ‖z‖)))
    ring
  apply eq_inv_of_mul_eq_one_left
  --> ⊢ pw z * z ^ (3 / 2) = 1
  rw [e1, e2, pk, ← hq]; push_cast; field_simp
  --> ⊢ (starRingEnd ℂ) z * ((starRingEnd ℂ) z + ↑‖z‖) * z * (z + ↑‖z‖) = ↑‖z‖ ^ 3 * ↑q ^ 2
  linear_combination (-(‖z‖ : ℂ) ^ 3) * q2' + ((conj z + ‖z‖) * (z + ‖z‖) + (‖z‖ : ℂ) ^ 2) * m2

lemma ne0 {z : ℂ} (h : 0 < z.re) : z ≠ 0 := by rintro rfl; simp at h

lemma inv_pos' {z : ℂ} (h : 0 < z.re) : 0 < (z⁻¹).re := by
  rw [Complex.inv_re]; /-> ⊢ 0 < z.re / Complex.normSq z -/ exact div_pos h (Complex.normSq_pos.2 (ne0 h))

lemma pw_mul {x y : ℂ} (hx : 0 < x.re) (hy : 0 < y.re) : pw (x * y) = pw x * pw y := by
  have ax := abs_lt.1 (Complex.abs_arg_lt_pi_div_two_iff.2 (Or.inl hx))
  --> ax : -(Real.pi / 2) < x.arg ∧ x.arg < Real.pi / 2
  have ay := abs_lt.1 (Complex.abs_arg_lt_pi_div_two_iff.2 (Or.inl hy))
  --> ay : -(Real.pi / 2) < y.arg ∧ y.arg < Real.pi / 2
  have hm : x.arg + y.arg ∈ Set.Ioc (-Real.pi) Real.pi := ⟨by linarith, by linarith⟩
  have h0 := mul_ne_zero (ne0 hx) (ne0 hy)
  --> h0 : x * y ≠ 0
  have hs : x * y ∈ Complex.slitPlane := by
    rw [Complex.mem_slitPlane_iff_arg, Complex.arg_mul (ne0 hx) (ne0 hy) hm]
    --> ⊢ x.arg + y.arg ≠ Real.pi ∧ x * y ≠ 0
    exact ⟨by linarith, h0⟩
  rw [pw_eq hs, pw_eq (Or.inl hx), pw_eq (Or.inl hy), Complex.cpow_def_of_ne_zero h0,
    Complex.cpow_def_of_ne_zero (ne0 hx), Complex.cpow_def_of_ne_zero (ne0 hy),
    Complex.log_mul (ne0 hx) (ne0 hy) hm, add_mul, Complex.exp_add, mul_inv]

lemma pw_one : pw 1 = 1 := by rw [pw_eq (by simp)]; /-> ⊢ (1 ^ (3 / 2))⁻¹ = 1 -/ simp

lemma pw_conj (z : ℂ) : pw (conj z) = conj (pw z) := by
  apply Complex.ext <;> simp [pw, pre, pim]

lemma pw_three {a b c d : ℂ} (ha : 0 < a.re) (hb : 0 < b.re) (hc : 0 < c.re) (hd : 0 < d.re)
    (h : a = b * (c * d)) : pw a = pw b * (pw c * pw d) := by
  have b0 := ne0 hb
  --> b0 : b ≠ 0
  have h1 := pw_mul hb (inv_pos' hb)
  --> h1 : pw (b * b⁻¹) = pw b * pw b⁻¹
  rw [mul_inv_cancel₀ b0, pw_one] at h1
  --> h1 : 1 = pw b * pw b⁻¹
  rw [← pw_mul hc hd, show c * d = a * b⁻¹ by rw [h]; field_simp, pw_mul ha (inv_pos' hb)]
  --> ⊢ pw a = pw b * (pw a * pw b⁻¹)
  linear_combination pw a * h1

lemma pw_real {x : ℝ} (h : 0 < x) : pw x = ((x * √x)⁻¹ : ℝ) := by
  rw [pw_eq (Or.inl (by simpa)), show (3 / 2 : ℂ) = ((1 + 1 / 2 : ℝ) : ℂ) by norm_num,
    ← Complex.ofReal_cpow h.le, Real.rpow_add h, Real.rpow_one, Real.sqrt_eq_rpow]
  --> ⊢ (↑(x * x ^ (1 / 2)))⁻¹ = ↑(x * x ^ (1 / 2))⁻¹
  simp

lemma poch_zero : poch 0 = 1 := by rw [poch]; /-> ⊢ (if 0 = 0 then 1 else poch (0 - 1) * (↑0 + 1 / 2)) = 1 -/ simp
lemma poch_succ (k : ℕ) : poch (k + 1) = poch k * (k + 3 / 2) := by
  rw [poch, if_neg (by omega)]; push_cast; /-> ⊢ poch k * (↑k + 1 + 1 / 2) = poch k * (↑k + 3 / 2) -/ ring
lemma poch_pos (k : ℕ) : 0 < poch k := by
  induction k with
  --> ⊢ 0 < poch 0
  | zero => simp [poch_zero]
  --> ih : 0 < poch k  ⊢ 0 < poch (k + 1)
  | succ k ih => rw [poch_succ]; /-> ⊢ 0 < poch k * (↑k + 3 / 2) -/ positivity
lemma fact_pos (k : ℕ) : 0 < fact k := by unfold fact; positivity
lemma coef_pos (n i : ℕ) : 0 < coef n i := div_pos (poch_pos _) (mul_pos (poch_pos _) (fact_pos _))
lemma coef_zero (n : ℕ) : coef n 0 = 1 := by simp [coef, fact, (poch_pos n).ne']
lemma coef_succ (n i : ℕ) : coef n (i + 1) = coef n i * ((n + i + 3 / 2) / (i + 1)) := by
  have := poch_pos n
  --> this : 0 < poch n
  simp only [coef, fact, ← add_assoc, poch_succ, Nat.factorial_succ]; push_cast; /-> ⊢ poch (n + i) * (↑n + ↑i + 3 / 2) / (poch n * ((↑i + 1) * ↑i.factorial)) = poch (n + i) / (poch n * ↑i.factorial) * ((↑n + ↑i + 3 / 2) / (↑i + 1)) -/ field_simp

lemma coef_mono {n k : ℕ} (h : n ≤ k) (i : ℕ) : coef n i ≤ coef k i := by
  induction i with
  --> ⊢ coef n 0 ≤ coef k 0
  | zero => simp [coef_zero]
  --> ih : coef n i ≤ coef k i  ⊢ coef n (i + 1) ≤ coef k (i + 1)
  | succ i ih => rw [coef_succ, coef_succ]; have := (coef_pos k i).le; /-> this : 0 ≤ coef k i  ⊢ coef n i * ((↑n + ↑i + 3 / 2) / (↑i + 1)) ≤ coef k i * ((↑k + ↑i + 3 / 2) / (↑i + 1)) -/ gcongr

lemma coef_le (n m j : ℕ) : coef n (j + m) ≤ coef n m * (j + (n + 1)).choose (n + 1) := by
  induction j with
  --> ⊢ coef n (0 + m) ≤ coef n m * ↑((0 + (n + 1)).choose (n + 1))
  | zero => simp
  | succ j ih =>
    --> ih : coef n (j + m) ≤ coef n m * ↑((j + (n + 1)).choose (n + 1))
    --> ⊢ coef n (j + 1 + m) ≤ coef n m * ↑((j + 1 + (n + 1)).choose (n + 1))
    have h := Nat.choose_mul_succ_eq (j + (n + 1)) (n + 1)
    --> h : (j + (n + 1)).choose (n + 1) * (j + (n + 1) + 1) = (j + (n + 1) + 1).choose (n + 1) * (j + (n + 1) + 1 - (n + 1))
    rw [show j + (n + 1) + 1 - (n + 1) = j + 1 by omega] at h
    --> h : (j + (n + 1)).choose (n + 1) * (j + (n + 1) + 1) = (j + (n + 1) + 1).choose (n + 1) * (j + 1)
    have h2 : ((j + 1 + (n + 1)).choose (n + 1) : ℝ) = (j + (n + 1)).choose (n + 1) * ((j + (n + 1) + 1) / (j + 1)) := by
      rw [show j + 1 + (n + 1) = j + (n + 1) + 1 by omega]; field_simp; /-> ⊢ ↑((j + (n + 1) + 1).choose (n + 1)) * (↑j + 1) = ↑((j + (n + 1)).choose (n + 1)) * (↑j + (↑n + 1) + 1) -/ exact_mod_cast h.symm
    rw [show j + 1 + m = j + m + 1 by omega, coef_succ, h2, ← mul_assoc]
    --> ⊢ coef n (j + m) * ((↑n + ↑(j + m) + 3 / 2) / (↑(j + m) + 1)) ≤ coef n m * ↑((j + (n + 1)).choose (n + 1)) * ((↑j + (↑n + 1) + 1) / (↑j + 1))
    have := (coef_pos n m).le
    --> this : 0 ≤ coef n m
    apply mul_le_mul ih _ (by positivity) (by positivity)
    --> ⊢ (↑n + ↑(j + m) + 3 / 2) / (↑(j + m) + 1) ≤ (↑j + (↑n + 1) + 1) / (↑j + 1)
    rw [div_le_div_iff₀ (by positivity) (by positivity)]; push_cast
    --> ⊢ (↑n + (↑j + ↑m) + 3 / 2) * (↑j + 1) ≤ (↑j + (↑n + 1) + 1) * (↑j + ↑m + 1)
    nlinarith [(by positivity : (0 : ℝ) ≤ n * m), (by positivity : (0 : ℝ) ≤ m), (by positivity : (0 : ℝ) ≤ j)]

lemma one_sub_pos {x : ℂ} (h : ‖x‖ < 1) : 0 < (1 - x).re := by
  simp; linarith [Complex.re_le_norm x]

lemma hasSum_coef (n : ℕ) {x : ℂ} (h : ‖x‖ < 1) :
    HasSum (fun i => (coef n i : ℂ) * x ^ i) (pw (1 - x) / (1 - x) ^ n) := by
  have H := (Complex.one_div_one_sub_cpow_hasFPowerSeriesOnBall_zero (3 / 2 + n)).hasSum (y := x)
    (by simpa [enorm_eq_nnnorm, ← NNReal.coe_lt_one] using h)
  --> H : HasSum (fun n_1 => (FormalMultilinearSeries.ofScalars ℂ (fun n_2 => Ring.choose (3 / 2 + ↑n + ↑n_2 - 1) n_2) n_1) fun x_1 => x) (1 / (1 - (0 + x)) ^ (3 / 2 + ↑n))
  simp only [FormalMultilinearSeries.ofScalars_apply_eq, zero_add, smul_eq_mul] at H
  --> H : HasSum (fun n_1 => Ring.choose (3 / 2 + ↑n + ↑n_1 - 1) n_1 * x ^ n_1) (1 / (1 - x) ^ (3 / 2 + ↑n))
  have hc : ∀ i : ℕ, Ring.choose (3 / 2 + (n : ℂ) + i - 1) i = (coef n i : ℂ) := by
    intro i
    --> i : ℕ
    rw [← Ring.multichoose_eq]
    --> ⊢ Ring.multichoose (3 / 2 + ↑n) i = ↑(coef n i)
    apply mul_left_cancel₀ (a := (i.factorial : ℂ)) (by exact_mod_cast i.factorial_ne_zero)
    --> ⊢ ↑i.factorial * Ring.multichoose (3 / 2 + ↑n) i = ↑i.factorial * ↑(coef n i)
    rw [← nsmul_eq_mul, Ring.factorial_nsmul_multichoose_eq_ascPochhammer,
      Polynomial.ascPochhammer_smeval_eq_eval]
    --> ⊢ Polynomial.eval (3 / 2 + ↑n) (ascPochhammer ℂ i) = ↑i.factorial * ↑(coef n i)
    induction i with
    --> ⊢ Polynomial.eval (3 / 2 + ↑n) (ascPochhammer ℂ 0) = ↑(Nat.factorial 0) * ↑(coef n 0)
    | zero => simp [coef_zero]
    | succ i ih =>
      --> ih : Polynomial.eval (3 / 2 + ↑n) (ascPochhammer ℂ i) = ↑i.factorial * ↑(coef n i)
      --> ⊢ Polynomial.eval (3 / 2 + ↑n) (ascPochhammer ℂ (i + 1)) = ↑(i + 1).factorial * ↑(coef n (i + 1))
      have : (i : ℂ) + 1 ≠ 0 := by exact_mod_cast i.succ_ne_zero
      rw [ascPochhammer_succ_eval, ih, coef_succ, Nat.factorial_succ]; push_cast; field_simp; /-> ⊢ ↑i.factorial * ↑(coef n i) * (3 + 2 * ↑n + 2 * ↑i) = ↑i.factorial * ↑(coef n i) * (2 * (↑n + ↑i) + 3) -/ ring
  simp only [hc] at H
  --> H : HasSum (fun n_1 => ↑(coef n n_1) * x ^ n_1) (1 / (1 - x) ^ (3 / 2 + ↑n))
  rw [Complex.cpow_add _ _ (ne0 (one_sub_pos h)), Complex.cpow_natCast, ← div_div, one_div] at H
  --> H : HasSum (fun n_1 => ↑(coef n n_1) * x ^ n_1) (((1 - x) ^ (3 / 2))⁻¹ / (1 - x) ^ n)
  rwa [pw_eq (Or.inl (one_sub_pos h))]

lemma tail_le {n : ℕ} {T : ℕ → ℂ} {S : ℂ} {M a : ℝ} (a0 : 0 ≤ a) (a1 : a < 1)
    (hS : HasSum (fun i => (coef n i : ℂ) * T i) S) (hT : ∀ i, ‖T i‖ ≤ M * a ^ i) (m : ℕ) :
    ‖S - ∑ i ∈ range m, (coef n i : ℂ) * T i‖ ≤ M * (coef n m * a ^ m) / (1 - a) ^ (n + 2) := by
  have h1 := (hasSum_nat_add_iff' m).2 hS
  --> h1 : HasSum (fun n_1 => ↑(coef n (n_1 + m)) * T (n_1 + m)) (S - ∑ i ∈ range m, ↑(coef n i) * T i)
  have h2 := (hasSum_choose_mul_geometric_of_norm_lt_one (n + 1) (r := a)
    (by rwa [Real.norm_of_nonneg a0])).mul_left (M * (coef n m * a ^ m))
  --> h2 : HasSum (fun i => M * (coef n m * a ^ m) * (↑((i + (n + 1)).choose (n + 1)) * a ^ i)) (M * (coef n m * a ^ m) * (1 / (1 - a) ^ (n + 1 + 1)))
  rw [mul_one_div] at h2
  --> h2 : HasSum … (M * (coef n m * a ^ m) / (1 - a) ^ (n + 1 + 1))
  refine h1.norm_le_of_bounded h2 fun j => ?_
  --> j : ℕ
  --> ⊢ ‖↑(coef n (j + m)) * T (j + m)‖ ≤ M * (coef n m * a ^ m) * (↑((j + (n + 1)).choose (n + 1)) * a ^ j)
  rw [norm_mul, Complex.norm_real, Real.norm_of_nonneg (coef_pos _ _).le]
  --> ⊢ coef n (j + m) * ‖T (j + m)‖ ≤ M * (coef n m * a ^ m) * (↑((j + (n + 1)).choose (n + 1)) * a ^ j)
  have := (coef_pos n m).le
  --> this : 0 ≤ coef n m
  exact (mul_le_mul (coef_le n m j) (hT _) (norm_nonneg _) (by positivity)).trans_eq (by ring)

lemma head_le {n m : ℕ} {T : ℕ → ℂ} {M : ℝ} {x : ℂ} (M0 : 0 ≤ M) (a1 : ‖x‖ < 1)
    (hT : ∀ i < m, ‖T i‖ ≤ M) :
    ‖∑ i ∈ range m, (coef n i : ℂ) * (x ^ i * T i)‖ ≤ M / (1 - ‖x‖) ^ (n + 2) := by
  have h2 := (hasSum_choose_mul_geometric_of_norm_lt_one (n + 1) (r := ‖x‖) (by simpa)).mul_left M
  --> h2 : HasSum (fun i => M * (↑((i + (n + 1)).choose (n + 1)) * ‖x‖ ^ i)) (M * (1 / (1 - ‖x‖) ^ (n + 1 + 1)))
  rw [mul_one_div] at h2
  --> h2 : HasSum (fun i => M * (↑((i + (n + 1)).choose (n + 1)) * ‖x‖ ^ i)) (M / (1 - ‖x‖) ^ (n + 1 + 1))
  refine (norm_sum_le_of_le _ fun i hi => ?_).trans (sum_le_hasSum (range m) (fun i _ => by positivity) h2)
  --> i : ℕ;  hi : i ∈ range m
  --> ⊢ ‖↑(coef n i) * (x ^ i * T i)‖ ≤ M * (↑((i + (n + 1)).choose (n + 1)) * ‖x‖ ^ i)
  have h3 := coef_le n 0 i
  --> h3 : coef n (i + 0) ≤ coef n 0 * ↑((i + (n + 1)).choose (n + 1))
  rw [coef_zero, one_mul, add_zero] at h3
  --> h3 : coef n i ≤ ↑((i + (n + 1)).choose (n + 1))
  have := hT i (mem_range.1 hi)
  --> this : ‖T i‖ ≤ M
  rw [norm_mul, norm_mul, norm_pow, Complex.norm_real, Real.norm_of_nonneg (coef_pos _ _).le, mul_comm M,
    mul_assoc]
  --> ⊢ coef n i * (‖x‖ ^ i * ‖T i‖) ≤ ↑((i + (n + 1)).choose (n + 1)) * (‖x‖ ^ i * M)
  gcongr

/-- The moments of weights `W` at points `u` of the unit disc, after a shift of the pole by `α`. -/
def shifted (s : Finset ℕ) (W u : ℕ → ℂ) (α : ℂ) (n : ℕ) : ℂ :=
  ∑ e ∈ s, W e * pw (1 - α * u e) * (u e / (1 - α * u e)) ^ n

def moment (s : Finset ℕ) (W u : ℕ → ℂ) (n : ℕ) : ℂ := ∑ e ∈ s, W e * u e ^ n

lemma mul_lt1 {α u : ℂ} (h : ‖α‖ < 1) (hu : ‖u‖ ≤ 1) : ‖α * u‖ < 1 := by
  rw [norm_mul]; /-> ⊢ ‖α‖ * ‖u‖ < 1 -/ nlinarith [norm_nonneg α]

lemma hasSum_shifted {s : Finset ℕ} (W : ℕ → ℂ) {u : ℕ → ℂ} (hu : ∀ e ∈ s, ‖u e‖ ≤ 1) {α : ℂ}
    (h : ‖α‖ < 1) (n : ℕ) :
    HasSum (fun i => (coef n i : ℂ) * (α ^ i * moment s W u (n + i))) (shifted s W u α n) := by
  simp only [moment, shifted, mul_sum]
  --> ⊢ HasSum (fun i => ∑ i_1 ∈ s, ↑(coef n i) * (α ^ i * (W i_1 * u i_1 ^ (n + i)))) (∑ e ∈ s, W e * pw (1 - α * u e) * (u e / (1 - α * u e)) ^ n)
  refine hasSum_sum fun e he => ?_
  --> e : ℕ;  he : e ∈ s
  --> ⊢ HasSum (fun i => ↑(coef n i) * (α ^ i * (W e * u e ^ (n + i)))) (W e * pw (1 - α * u e) * (u e / (1 - α * u e)) ^ n)
  have H := (hasSum_coef n (mul_lt1 h (hu e he))).mul_left (W e * u e ^ n)
  --> H : HasSum (fun i => W e * u e ^ n * (↑(coef n i) * (α * u e) ^ i)) (W e * u e ^ n * (pw (1 - α * u e) / (1 - α * u e) ^ n))
  rw [show W e * pw (1 - α * u e) * (u e / (1 - α * u e)) ^ n
    = W e * u e ^ n * (pw (1 - α * u e) / (1 - α * u e) ^ n) by rw [div_pow]; /-> ⊢ W e * pw (1 - α * u e) * (u e ^ n / (1 - α * u e) ^ n) = … -/ ring]
  --> ⊢ HasSum … (W e * u e ^ n * (pw (1 - α * u e) / (1 - α * u e) ^ n))
  exact H.congr_fun fun i => by ring

lemma shifted_tail {s : Finset ℕ} {W u : ℕ → ℂ} (hu : ∀ e ∈ s, ‖u e‖ ≤ 1) {α : ℂ} {M : ℝ}
    (h : ‖α‖ < 1) (hM : ∀ k, ‖moment s W u k‖ ≤ M) (n m : ℕ) :
    ‖shifted s W u α n - ∑ i ∈ range m, (coef n i : ℂ) * (α ^ i * moment s W u (n + i))‖
      ≤ M * (coef n m * ‖α‖ ^ m) / (1 - ‖α‖) ^ (n + 2) :=
  tail_le (norm_nonneg _) h (hasSum_shifted W hu h n) (fun i => by
    --> ⊢ ‖α ^ i * moment s W u (n + i)‖ ≤ M * ‖α‖ ^ i
    rw [norm_mul, norm_pow, mul_comm]; gcongr; exact hM _) m

/-- `A` approximates the first `L` moments. -/
structure Near (s : Finset ℕ) (W u A : ℕ → ℂ) (L : ℕ) (M η : ℝ) : Prop where
  disc : ∀ e ∈ s, ‖u e‖ ≤ 1
  eta0 : 0 ≤ η
  bound : ∀ k, ‖moment s W u k‖ ≤ M
  bound' : ∀ k < L, ‖A k‖ ≤ M
  close : ∀ k < L, ‖moment s W u k - A k‖ ≤ M * η

def trunc (A : ℕ → ℂ) (α : ℂ) (n m : ℕ) : ℂ := ∑ i ∈ range m, (coef n i : ℂ) * (α ^ i * A (n + i))

lemma Near.M0 {s W u A L M η} (H : Near s W u A L M η) : 0 ≤ M := (norm_nonneg _).trans (H.bound 0)

lemma Near.err {s W u A L M η} (H : Near s W u A L M η) {α : ℂ} (h : ‖α‖ < 1) {n m : ℕ} (hL : n + m ≤ L) :
    ‖shifted s W u α n - trunc A α n m‖ ≤ M * (coef n m * ‖α‖ ^ m + η) / (1 - ‖α‖) ^ (n + 2) := by
  have h1 := shifted_tail H.disc h H.bound n m
  --> h1 : ‖shifted s W u α n - ∑ i ∈ range m, ↑(coef n i) * (α ^ i * moment s W u (n + i))‖ ≤ M * (coef n m * ‖α‖ ^ m) / (1 - ‖α‖) ^ (n + 2)
  have h2 := head_le (n := n) (m := m) (T := fun i => moment s W u (n + i) - A (n + i))
    (mul_nonneg H.M0 H.eta0) h fun i hi => H.close _ (by omega)
  --> h2 : ‖∑ i ∈ range m, ↑(coef n i) * (α ^ i * (moment s W u (n + i) - A (n + i)))‖ ≤ M * η / (1 - ‖α‖) ^ (n + 2)
  simp only [mul_sub, sum_sub_distrib] at h2
  --> h2 : ‖∑ x ∈ range m, ↑(coef n x) * (α ^ x * moment s W u (n + x)) - ∑ x ∈ range m, ↑(coef n x) * (α ^ x * A (n + x))‖ ≤ M * η / (1 - ‖α‖) ^ (n + 2)
  exact (norm_sub_le_norm_sub_add_norm_sub _ _ _).trans ((add_le_add h1 h2).trans_eq (by ring))

lemma frac_le {α u : ℂ} (h : ‖α‖ < 1) (hu : ‖u‖ ≤ 1) : ‖u / (1 - α * u)‖ ≤ 1 / (1 - ‖α‖) := by
  rw [norm_div]
  --> ⊢ ‖u‖ / ‖1 - α * u‖ ≤ 1 / (1 - ‖α‖)
  apply div_le_div₀ zero_le_one hu (by linarith)
  --> ⊢ 1 - ‖α‖ ≤ ‖1 - α * u‖
  have := norm_sub_norm_le 1 (α * u)
  --> this : ‖1‖ - ‖α * u‖ ≤ ‖1 - α * u‖
  rw [norm_one, norm_mul] at this
  --> this : 1 - ‖α‖ * ‖u‖ ≤ ‖1 - α * u‖
  nlinarith [norm_nonneg α]

lemma double_err {s W u A L M η W' v A' L' M' η'} (H : Near s W u A L M η) (H' : Near s W' v A' L' M' η')
    {α β γ : ℂ} {g : ℝ} (ha : ‖α‖ < 1) (hb : ‖β‖ < 1) (hg : g = ‖γ‖ / ((1 - ‖α‖) * (1 - ‖β‖))) (g1 : g < 1)
    (N : ℕ) (m m' : ℕ → ℕ) (hL : ∀ n < N, n + m n ≤ L) (hL' : ∀ n < N, n + m' n ≤ L') :
    ‖∑ e ∈ s, ∑ f ∈ s, W e * pw (1 - α * u e) * (W' f * pw (1 - β * v f)) *
        pw (1 - γ * (u e / (1 - α * u e)) * (v f / (1 - β * v f)))
      - ∑ n ∈ range N, (coef 0 n : ℂ) * (γ ^ n * (trunc A α n (m n) * trunc A' β n (m' n)))‖
    ≤ M * M' / ((1 - ‖α‖) * (1 - ‖β‖)) ^ 2 *
      (∑ n ∈ range N, coef 0 n * g ^ n * (coef n (m n) * ‖α‖ ^ m n + coef n (m' n) * ‖β‖ ^ m' n)
        + (coef 0 N * g ^ N + (η + η')) / (1 - g) ^ 2) := by
  have a0 : 0 < 1 - ‖α‖ := by linarith
  have b0 : 0 < 1 - ‖β‖ := by linarith
  have g0 : 0 ≤ g := by rw [hg]; /-> ⊢ 0 ≤ ‖γ‖ / ((1 - ‖α‖) * (1 - ‖β‖)) -/ positivity
  have M0 := H.M0
  --> M0 : 0 ≤ M
  have M0' := H'.M0
  --> M0' : 0 ≤ M'
  have hγ : ‖γ‖ = g * ((1 - ‖α‖) * (1 - ‖β‖)) := by rw [hg]; /-> ⊢ ‖γ‖ = ‖γ‖ / ((1 - ‖α‖) * (1 - ‖β‖)) * ((1 - ‖α‖) * (1 - ‖β‖)) -/ field_simp
  have hS : HasSum (fun n => (coef 0 n : ℂ) * (γ ^ n * (shifted s W u α n * shifted s W' v β n)))
      (∑ e ∈ s, ∑ f ∈ s, W e * pw (1 - α * u e) * (W' f * pw (1 - β * v f)) *
        pw (1 - γ * (u e / (1 - α * u e)) * (v f / (1 - β * v f)))) := by
    simp only [shifted, sum_mul_sum]
    --> ⊢ HasSum (fun n => ↑(coef 0 n) * (γ ^ n * ∑ i ∈ s, ∑ j ∈ s, W i * pw (1 - α * u i) * (u i / (1 - α * u i)) ^ n * (W' j * pw (1 - β * v j) * (v j / (1 - β * v j)) ^ n))) …
    simp only [mul_sum]
    --> ⊢ HasSum (fun n => ∑ x ∈ s, ∑ i ∈ s, ↑(coef 0 n) * (γ ^ n * (W x * pw (1 - α * u x) * (u x / (1 - α * u x)) ^ n * (W' i * pw (1 - β * v i) * (v i / (1 - β * v i)) ^ n)))) …
    refine hasSum_sum fun e he => hasSum_sum fun f hf => ?_
    --> e : ℕ;  he : e ∈ s;  f : ℕ;  hf : f ∈ s
    --> ⊢ HasSum (fun n => ↑(coef 0 n) * (γ ^ n * (W e * pw (1 - α * u e) * (u e / (1 - α * u e)) ^ n * (W' f * pw (1 - β * v f) * (v f / (1 - β * v f)) ^ n)))) (… * …)
    have : ‖γ * (u e / (1 - α * u e)) * (v f / (1 - β * v f))‖ < 1 := by
      rw [norm_mul, norm_mul]
      --> ⊢ ‖γ‖ * ‖u e / (1 - α * u e)‖ * ‖v f / (1 - β * v f)‖ < 1
      grw [frac_le ha (H.disc e he), frac_le hb (H'.disc f hf)]
      --> ⊢ ‖γ‖ * (1 / (1 - ‖α‖)) * (1 / (1 - ‖β‖)) < 1
      refine lt_of_eq_of_lt ?_ g1
      --> ⊢ ‖γ‖ * (1 / (1 - ‖α‖)) * (1 / (1 - ‖β‖)) = g
      rw [hg]; /-> ⊢ ‖γ‖ * (1 / (1 - ‖α‖)) * (1 / (1 - ‖β‖)) = ‖γ‖ / ((1 - ‖α‖) * (1 - ‖β‖)) -/ field_simp
    have K := (hasSum_coef 0 this).mul_left (W e * pw (1 - α * u e) * (W' f * pw (1 - β * v f)))
    --> K : HasSum (fun i => W e * pw (1 - α * u e) * (W' f * pw (1 - β * v f)) * (↑(coef 0 i) * (γ * (u e / (1 - α * u e)) * (v f / (1 - β * v f))) ^ i)) (W e * pw (1 - α * u e) * (W' f * pw (1 - β * v f)) * (pw (1 - γ * (u e / (1 - α * u e)) * (v f / (1 - β * v f))) / (1 - γ * (u e / (1 - α * u e)) * (v f / (1 - β * v f))) ^ 0))
    rw [pow_zero, div_one] at K
    --> K : HasSum … (… * …)
    exact K.congr_fun fun n => by simp only [mul_pow]; /-> n : ℕ  ⊢ … = … * (↑(coef 0 n) * (γ ^ n * (u e / (1 - α * u e)) ^ n * (v f / (1 - β * v f)) ^ n)) -/ ring
  have B1 : ∀ n, ‖shifted s W u α n‖ ≤ M / (1 - ‖α‖) ^ (n + 2) := fun n => by
    --> n : ℕ  ⊢ ‖shifted s W u α n‖ ≤ M / (1 - ‖α‖) ^ (n + 2)
    simpa [coef_zero] using shifted_tail H.disc ha H.bound n 0
  have B2 : ∀ n, ‖shifted s W' v β n‖ ≤ M' / (1 - ‖β‖) ^ (n + 2) := fun n => by
    --> n : ℕ  ⊢ ‖shifted s W' v β n‖ ≤ M' / (1 - ‖β‖) ^ (n + 2)
    simpa [coef_zero] using shifted_tail H'.disc hb H'.bound n 0
  have B3 : ∀ n < N, ‖trunc A α n (m n)‖ ≤ M / (1 - ‖α‖) ^ (n + 2) := fun n hn =>
    head_le M0 ha fun i hi => H.bound' _ (by have := hL n hn; /-> n : ℕ;  hn : n < N;  i : ℕ;  hi : i < m n;  this : n + m n ≤ L  ⊢ n + i < L -/ omega)
  have E1 := fun n hn => H.err ha (hL n hn)
  --> E1 : ∀ n < N, ‖shifted s W u α n - trunc A α n (m n)‖ ≤ M * (coef n (m n) * ‖α‖ ^ m n + η) / (1 - ‖α‖) ^ (n + 2)
  have E2 := fun n hn => H'.err hb (hL' n hn)
  --> E2 : ∀ n < N, ‖shifted s W' v β n - trunc A' β n (m' n)‖ ≤ M' * (coef n (m' n) * ‖β‖ ^ m' n + η') / (1 - ‖β‖) ^ (n + 2)
  generalize 1 - ‖α‖ = x at *
  --> x : ℝ;  hg : g = ‖γ‖ / (x * (1 - ‖β‖));  a0 : 0 < x;  hγ : ‖γ‖ = g * (x * (1 - ‖β‖))
  --> B1 : ∀ (n : ℕ), ‖shifted s W u α n‖ ≤ M / x ^ (n + 2)
  --> B3 : ∀ n < N, ‖trunc A α n (m n)‖ ≤ M / x ^ (n + 2)
  --> E1 : ∀ n < N, ‖shifted s W u α n - trunc A α n (m n)‖ ≤ M * (coef n (m n) * ‖α‖ ^ m n + η) / x ^ (n + 2)
  --> ⊢ … ≤ M * M' / (x * (1 - ‖β‖)) ^ 2 * …
  generalize 1 - ‖β‖ = y at *
  --> y : ℝ;  b0 : 0 < y;  B2 : ∀ (n : ℕ), ‖shifted s W' v β n‖ ≤ M' / y ^ (n + 2)
  --> E2 : ∀ n < N, ‖shifted s W' v β n - trunc A' β n (m' n)‖ ≤ M' * (coef n (m' n) * ‖β‖ ^ m' n + η') / y ^ (n + 2)
  --> hg : g = ‖γ‖ / (x * y);  hγ : ‖γ‖ = g * (x * y)  ⊢ … ≤ M * M' / (x * y) ^ 2 * …
  have T1 := tail_le (M := M * M' / (x * y) ^ 2) g0 g1 hS (fun n => by
    --> n : ℕ  ⊢ ‖γ ^ n * (shifted s W u α n * shifted s W' v β n)‖ ≤ M * M' / (x * y) ^ 2 * g ^ n
    rw [norm_mul, norm_mul, norm_pow]
    --> ⊢ ‖γ‖ ^ n * (‖shifted s W u α n‖ * ‖shifted s W' v β n‖) ≤ M * M' / (x * y) ^ 2 * g ^ n
    refine (mul_le_mul_of_nonneg_left (mul_le_mul (B1 n) (B2 n) (norm_nonneg _) (by positivity)) (by positivity)).trans_eq ?_
    --> ⊢ ‖γ‖ ^ n * (M / x ^ (n + 2) * (M' / y ^ (n + 2))) = M * M' / (x * y) ^ 2 * g ^ n
    rw [hγ]; simp only [mul_pow, pow_add]; field_simp) N
  --> T1 : ‖∑ e ∈ s, ∑ f ∈ s, W e * pw (1 - α * u e) * (W' f * pw (1 - β * v f)) * pw (1 - γ * (u e / (1 - α * u e)) * (v f / (1 - β * v f))) - ∑ i ∈ range N, ↑(coef 0 i) * (γ ^ i * (shifted s W u α i * shifted s W' v β i))‖ ≤ M * M' / (x * y) ^ 2 * (coef 0 N * g ^ N) / (1 - g) ^ (0 + 2)
  have T2 : ∀ n ∈ range N, ‖(coef 0 n : ℂ) * (γ ^ n * (shifted s W u α n * shifted s W' v β n))
      - (coef 0 n : ℂ) * (γ ^ n * (trunc A α n (m n) * trunc A' β n (m' n)))‖
      ≤ M * M' / (x * y) ^ 2 * (coef 0 n * g ^ n * (coef n (m n) * ‖α‖ ^ m n + coef n (m' n) * ‖β‖ ^ m' n)
        + (η + η') * (coef 0 n * g ^ n)) := by
    intro n hn
    --> n : ℕ;  hn : n ∈ range N
    rw [mem_range] at hn
    --> hn : n < N
    have c0 := (coef_pos 0 n).le
    --> c0 : 0 ≤ coef 0 n
    have h1 := norm_add_le_of_le (norm_mul_le_of_le (E1 n hn) (B2 n)) (norm_mul_le_of_le (B3 n hn) (E2 n hn))
    --> h1 : ‖(shifted s W u α n - trunc A α n (m n)) * shifted s W' v β n + trunc A α n (m n) * (shifted s W' v β n - trunc A' β n (m' n))‖ ≤ M * (coef n (m n) * ‖α‖ ^ m n + η) / x ^ (n + 2) * (M' / y ^ (n + 2)) + M / x ^ (n + 2) * (M' * (coef n (m' n) * ‖β‖ ^ m' n + η') / y ^ (n + 2))
    rw [show ∀ a b c d : ℂ, (a - b) * c + b * (c - d) = a * c - b * d by intros; ring] at h1
    --> h1 : ‖shifted s W u α n * shifted s W' v β n - trunc A α n (m n) * trunc A' β n (m' n)‖ ≤ …
    rw [← mul_sub, ← mul_sub, norm_mul, norm_mul, norm_pow, Complex.norm_real, Real.norm_of_nonneg c0]
    --> ⊢ coef 0 n * (‖γ‖ ^ n * ‖shifted s W u α n * shifted s W' v β n - trunc A α n (m n) * trunc A' β n (m' n)‖) ≤ …
    grw [h1]
    --> ⊢ coef 0 n * (‖γ‖ ^ n * (M * (coef n (m n) * ‖α‖ ^ m n + η) / x ^ (n + 2) * (M' / y ^ (n + 2)) + M / x ^ (n + 2) * (M' * (coef n (m' n) * ‖β‖ ^ m' n + η') / y ^ (n + 2)))) ≤ …
    apply le_of_eq
    --> ⊢ coef 0 n * (‖γ‖ ^ n * (M * (coef n (m n) * ‖α‖ ^ m n + η) / x ^ (n + 2) * (M' / y ^ (n + 2)) + M / x ^ (n + 2) * (M' * (coef n (m' n) * ‖β‖ ^ m' n + η') / y ^ (n + 2)))) = M * M' / (x * y) ^ 2 * (coef 0 n * g ^ n * (coef n (m n) * ‖α‖ ^ m n + coef n (m' n) * ‖β‖ ^ m' n) + (η + η') * (coef 0 n * g ^ n))
    rw [hγ]; simp only [mul_pow, pow_add]; field_simp; /-> ⊢ coef 0 n * g ^ n * M * M' * (coef n (m n) * ‖α‖ ^ m n + η + (coef n (m' n) * ‖β‖ ^ m' n + η')) = coef 0 n * g ^ n * M * M' * (coef n (m n) * ‖α‖ ^ m n + coef n (m' n) * ‖β‖ ^ m' n + (η + η')) -/ ring
  have T3 := norm_sum_le_of_le _ T2
  --> T3 : ‖∑ b ∈ range N, (↑(coef 0 b) * (γ ^ b * (shifted s W u α b * shifted s W' v β b)) - ↑(coef 0 b) * (γ ^ b * (trunc A α b (m b) * trunc A' β b (m' b))))‖ ≤ ∑ b ∈ range N, M * M' / (x * y) ^ 2 * (coef 0 b * g ^ b * (coef b (m b) * ‖α‖ ^ m b + coef b (m' b) * ‖β‖ ^ m' b) + (η + η') * (coef 0 b * g ^ b))
  rw [sum_sub_distrib, ← mul_sum, sum_add_distrib, ← mul_sum] at T3
  --> T3 : ‖∑ x ∈ range N, ↑(coef 0 x) * (γ ^ x * (shifted s W u α x * shifted s W' v β x)) - ∑ x ∈ range N, ↑(coef 0 x) * (γ ^ x * (trunc A α x (m x) * trunc A' β x (m' x)))‖ ≤ M * M' / (x * y) ^ 2 * (∑ x ∈ range N, coef 0 x * g ^ x * (coef x (m x) * ‖α‖ ^ m x + coef x (m' x) * ‖β‖ ^ m' x) + (η + η') * ∑ i ∈ range N, coef 0 i * g ^ i)
  have T4 : ∑ n ∈ range N, coef 0 n * g ^ n ≤ 1 / (1 - g) ^ 2 := by
    have hn : ‖(g : ℂ)‖ = g := by simpa using g0
    have := head_le (n := 0) (m := N) (T := fun _ => 1) (x := g) zero_le_one (by rwa [hn]) (by simp)
    --> this : ‖∑ i ∈ range N, ↑(coef 0 i) * (↑g ^ i * 1)‖ ≤ 1 / (1 - ‖↑g‖) ^ (0 + 2)
    rw [hn] at this
    --> this : ‖∑ i ∈ range N, ↑(coef 0 i) * (↑g ^ i * 1)‖ ≤ 1 / (1 - g) ^ (0 + 2)
    refine le_trans (le_of_eq ?_) ((Complex.re_le_norm _).trans this)
    --> ⊢ ∑ n ∈ range N, coef 0 n * g ^ n = (∑ i ∈ range N, ↑(coef 0 i) * (↑g ^ i * 1)).re
    norm_cast; /-> ⊢ ∑ n ∈ range N, coef 0 n * g ^ n = ∑ x ∈ range N, coef 0 x * (g ^ x * 1) -/ simp
  have e0 := H.eta0
  --> e0 : 0 ≤ η
  have e1 := H'.eta0
  --> e1 : 0 ≤ η'
  grw [T4] at T3
  --> T3 : … ≤ M * M' / (x * y) ^ 2 * (… + (η + η') * (1 / (1 - g) ^ 2))
  exact (norm_sub_le_norm_sub_add_norm_sub _ _ _).trans ((add_le_add T1 T3).trans_eq (by ring))

/-- The map of the right half plane onto the unit disc that takes `conj z` to zero. -/
def mob (z e : ℂ) : ℂ := (e - conj z) / (e + z)

lemma mob_sq (z e : ℂ) : ‖e + z‖ * ‖e + z‖ - ‖e - conj z‖ * ‖e - conj z‖ = 4 * (e.re * z.re) := by
  simp only [norm_mul_self]; simp; /-> ⊢ (e.re + z.re) * (e.re + z.re) - (e.re - z.re) * (e.re - z.re) = 4 * (e.re * z.re) -/ ring

lemma add_pos' {x y : ℂ} (hx : 0 < x.re) (hy : 0 ≤ y.re) : 0 < (x + y).re := by simp; /-> ⊢ 0 < x.re + y.re -/ linarith
lemma add_conj_pos {x y : ℂ} (hx : 0 ≤ x.re) (hy : 0 < y.re) : 0 < (x + conj y).re := by simp; linarith

lemma mob_lt {z e : ℂ} (hz : 0 < z.re) (he : 0 < e.re) : ‖mob z e‖ < 1 := by
  rw [mob, norm_div, div_lt_one (norm_pos_iff.2 (ne0 (add_pos' he hz.le)))]
  --> ⊢ ‖e - (starRingEnd ℂ) z‖ < ‖e + z‖
  nlinarith [mob_sq z e, mul_pos he hz, norm_nonneg (e + z), norm_nonneg (e - conj z)]

lemma scaled_pos {z x : ℂ} (hz : 0 < z.re) (hx : 0 < x.re) : 0 < (x / (z + conj z)).re := by
  rw [Complex.add_conj, Complex.div_ofReal_re]; /-> ⊢ 0 < x.re / (2 * z.re) -/ positivity

lemma pw_recentre {z e w β : ℂ} (hz : 0 < z.re) (he : 0 < e.re) (hw : 0 ≤ w.re)
    (hβ : β = 1 - (z + conj z) / (w + conj z)) (hb : ‖β‖ < 1) :
    pw (e + w) = pw (w + conj z) * (pw ((e + z) / (z + conj z)) * pw (1 - β * mob z e)) := by
  have h1 := add_conj_pos hw hz
  --> h1 : 0 < (w + (starRingEnd ℂ) z).re
  have h2 := add_pos' he hz.le
  --> h2 : 0 < (e + z).re
  apply pw_three (add_pos' he hw) h1 (scaled_pos hz h2) (one_sub_pos (mul_lt1 hb (mob_lt hz he).le))
  --> ⊢ e + w = (w + (starRingEnd ℂ) z) * ((e + z) / (z + (starRingEnd ℂ) z) * (1 - β * mob z e))
  have := ne0 h1
  --> this : w + (starRingEnd ℂ) z ≠ 0
  have := ne0 h2
  --> this : e + z ≠ 0
  have := ne0 (add_conj_pos hz.le hz)
  --> this : z + (starRingEnd ℂ) z ≠ 0
  rw [hβ, mob]; field_simp; /-> ⊢ (e + w) * (z + (starRingEnd ℂ) z) = (w + (starRingEnd ℂ) z) * (e + z) - (w + (starRingEnd ℂ) z - (z + (starRingEnd ℂ) z)) * (e - (starRingEnd ℂ) z) -/ ring

/-- Eliminating either variable of a quadratic form with positive real part leaves another. -/
structure PD (A B C : ℂ) : Prop where
  a : 0 ≤ A.re
  b : 0 ≤ B.re
  ab : ∀ e : ℂ, 0 < e.re → 0 ≤ (B - C / (e + A)).re
  ba : ∀ e : ℂ, 0 < e.re → 0 ≤ (A - C / (e + B)).re

lemma pw_factor {A B C z y e f α β γ P Q D : ℂ} (H : PD A B C) (hz : 0 < z.re) (hy : 0 < y.re)
    (he : 0 < e.re) (hf : 0 < f.re) (hP : P = A + conj z) (hQ : Q = B + conj y) (hD : D = P * Q - C)
    (hα : α = 1 - (z + conj z) / D * Q) (hβ : β = 1 - (y + conj y) / D * P)
    (hγ : γ = (z + conj z) / D * ((y + conj y) / D) * C) (ha : ‖α‖ < 1) (hb : ‖β‖ < 1)
    (hg : ‖γ‖ / ((1 - ‖α‖) * (1 - ‖β‖)) < 1) :
    pw (e + A) * pw (f + (B - C / (e + A))) = pw D * (pw ((e + z) / (z + conj z)) * pw (1 - α * mob z e) *
      (pw ((f + y) / (y + conj y)) * pw (1 - β * mob y f)) *
      pw (1 - γ * (mob z e / (1 - α * mob z e)) * (mob y f / (1 - β * mob y f)))) := by
  have u1 := (mob_lt hz he).le
  --> u1 : ‖mob z e‖ ≤ 1
  have v1 := mob_lt hy hf
  --> v1 : ‖mob y f‖ < 1
  have Q0 : 0 < Q.re := hQ ▸ add_conj_pos H.b hy
  have Qn := ne0 Q0
  --> Qn : Q ≠ 0
  have E0 := add_pos' he H.a
  --> E0 : 0 < (e + A).re
  have En := ne0 E0
  --> En : e + A ≠ 0
  have w1 : 0 ≤ (A - C / Q).re := by rw [hQ, add_comm]; /-> ⊢ 0 ≤ (A - C / ((starRingEnd ℂ) y + B)).re -/ exact H.ba _ (by simpa)
  have w2 := H.ab e he
  --> w2 : 0 ≤ (B - C / (e + A)).re
  have d1 := add_conj_pos w1 hz
  --> d1 : 0 < (A - C / Q + (starRingEnd ℂ) z).re
  have d2 := add_conj_pos w2 hy
  --> d2 : 0 < (B - C / (e + A) + (starRingEnd ℂ) y).re
  have eD : D = Q * (A - C / Q + conj z) := by rw [hD, hP]; field_simp; /-> ⊢ (A + (starRingEnd ℂ) z) * Q - C = A * Q - C + (starRingEnd ℂ) z * Q -/ ring
  have Dn : D ≠ 0 := eD ▸ mul_ne_zero Qn (ne0 d1)
  have eN : (e + A) * (B - C / (e + A) + conj y) = Q * (e + (A - C / Q)) := by
    field_simp; rw [hQ]; /-> ⊢ (e + A) * B - C + (e + A) * (starRingEnd ℂ) y = e * (B + (starRingEnd ℂ) y) + (A * (B + (starRingEnd ℂ) y) - C) -/ ring
  have s1 : pw (e + A) * pw (B - C / (e + A) + conj y) = pw D * (pw ((e + z) / (z + conj z)) * pw (1 - α * mob z e)) := by
    rw [← pw_mul E0 d2, eN, pw_mul Q0 (add_pos' he w1), pw_recentre hz he w1 (β := α) _ ha, eD, pw_mul Q0 d1]
    --> ⊢ pw Q * (pw (A - C / Q + (starRingEnd ℂ) z) * …) = pw Q * pw (A - C / Q + (starRingEnd ℂ) z) * (pw ((e + z) / (z + (starRingEnd ℂ) z)) * pw (1 - α * mob z e))
    · ring
    --> ⊢ α = 1 - (z + (starRingEnd ℂ) z) / (A - C / Q + (starRingEnd ℂ) z)
    · rw [hα, eD]; generalize A - C / Q + conj z = k; /-> k : ℂ  ⊢ 1 - (z + (starRingEnd ℂ) z) / (Q * k) * Q = 1 - (z + (starRingEnd ℂ) z) / k -/ field_simp
  obtain ⟨b, hb'⟩ : ∃ b, b = 1 - (y + conj y) / (B - C / (e + A) + conj y) := ⟨_, rfl⟩
  have b1 : ‖b‖ ≤ 1 := by
    rw [hb', one_sub_div (ne0 d2), add_sub_add_right_eq_sub, norm_div]
    --> ⊢ ‖B - C / (e + A) - y‖ / ‖B - C / (e + A) + (starRingEnd ℂ) y‖ ≤ 1
    apply div_le_one_of_le₀ _ (norm_nonneg _)
    --> ⊢ ‖B - C / (e + A) - y‖ ≤ ‖B - C / (e + A) + (starRingEnd ℂ) y‖
    have := mob_sq (conj y) (B - C / (e + A))
    --> this : ‖B - C / (e + A) + (starRingEnd ℂ) y‖ * ‖B - C / (e + A) + (starRingEnd ℂ) y‖ - ‖B - C / (e + A) - (starRingEnd ℂ) ((starRingEnd ℂ) y)‖ * ‖B - C / (e + A) - (starRingEnd ℂ) ((starRingEnd ℂ) y)‖ = 4 * ((B - C / (e + A)).re * ((starRingEnd ℂ) y).re)
    rw [Complex.conj_conj, Complex.conj_re] at this
    --> this : … - ‖B - C / (e + A) - y‖ * ‖B - C / (e + A) - y‖ = 4 * ((B - C / (e + A)).re * y.re)
    exact (mul_self_le_mul_self_iff (norm_nonneg _) (norm_nonneg _)).2 (by nlinarith [mul_nonneg w2 hy.le])
  have au := one_sub_pos (mul_lt1 ha u1)
  --> au : 0 < (1 - α * mob z e).re
  have bv := one_sub_pos (mul_lt1 hb v1.le)
  --> bv : 0 < (1 - β * mob y f).re
  have Xn := ne0 (add_pos' he hz.le)
  --> Xn : e + z ≠ 0
  have zn := ne0 (add_conj_pos hz.le hz)
  --> zn : z + (starRingEnd ℂ) z ≠ 0
  have s2 : pw (f + (B - C / (e + A))) = pw (B - C / (e + A) + conj y) * (pw ((f + y) / (y + conj y)) * pw (1 - b * mob y f)) := by
    apply pw_three (add_pos' hf w2) d2 (scaled_pos hy (add_pos' hf hy.le)) (one_sub_pos (mul_comm b _ ▸ mul_lt1 v1 b1))
    --> ⊢ f + (B - C / (e + A)) = … * ((f + y) / (y + (starRingEnd ℂ) y) * (1 - b * mob y f))
    have := ne0 d2
    --> this : B - C / (e + A) + (starRingEnd ℂ) y ≠ 0
    have := ne0 (add_pos' hf hy.le)
    --> this : f + y ≠ 0
    have := ne0 (add_conj_pos hy.le hy)
    --> this : y + (starRingEnd ℂ) y ≠ 0
    rw [hb', mob]; generalize B - C / (e + A) = w at *; field_simp; ring
  have eb : b = β + γ * (mob z e / (1 - α * mob z e)) := by
    obtain ⟨N, hN⟩ : ∃ N, N = (e + A) * Q - C := ⟨_, rfl⟩
    have k1 : B - C / (e + A) + conj y = N / (e + A) := by rw [hN, hQ]; field_simp; /-> ⊢ B * (e + A) - C + (e + A) * (starRingEnd ℂ) y = (e + A) * (B + (starRingEnd ℂ) y) - C -/ ring
    have Nn : N ≠ 0 := fun h => ne0 d2 (by rw [k1, h]; /-> h : N = 0  ⊢ 0 / (e + A) = 0 -/ simp)
    have k2 : 1 - α * mob z e = (z + conj z) * N / (D * (e + z)) := by
      rw [hα, mob]; field_simp; rw [hN, hD, hP]; /-> ⊢ ((A + (starRingEnd ℂ) z) * Q - C) * (e + z) - ((A + (starRingEnd ℂ) z) * Q - C - (z + (starRingEnd ℂ) z) * Q) * (e - (starRingEnd ℂ) z) = (z + (starRingEnd ℂ) z) * ((e + A) * Q - C) -/ ring
    rw [hb', k1, k2, hβ, hγ, mob]; field_simp; rw [hN, hD, hP]; /-> ⊢ ((e + A) * Q - C - (y + (starRingEnd ℂ) y) * (e + A)) * ((A + (starRingEnd ℂ) z) * Q - C) = ((e + A) * Q - C) * ((A + (starRingEnd ℂ) z) * Q - C - (y + (starRingEnd ℂ) y) * (A + (starRingEnd ℂ) z)) + (y + (starRingEnd ℂ) y) * C * (e - (starRingEnd ℂ) z) -/ ring
  have g1 : ‖γ * (mob z e / (1 - α * mob z e)) * (mob y f / (1 - β * mob y f))‖ < 1 := by
    have a0 : 0 < 1 - ‖α‖ := by linarith
    have b0 : 0 < 1 - ‖β‖ := by linarith
    rw [norm_mul, norm_mul]
    --> ⊢ ‖γ‖ * ‖mob z e / (1 - α * mob z e)‖ * ‖mob y f / (1 - β * mob y f)‖ < 1
    grw [frac_le ha u1, frac_le hb v1.le]
    --> ⊢ ‖γ‖ * (1 / (1 - ‖α‖)) * (1 / (1 - ‖β‖)) < 1
    refine lt_of_eq_of_lt ?_ hg
    --> ⊢ ‖γ‖ * (1 / (1 - ‖α‖)) * (1 / (1 - ‖β‖)) = ‖γ‖ / ((1 - ‖α‖) * (1 - ‖β‖))
    field_simp
  have s3 : pw (1 - b * mob y f) = pw (1 - β * mob y f) *
      pw (1 - γ * (mob z e / (1 - α * mob z e)) * (mob y f / (1 - β * mob y f))) := by
    rw [← pw_mul bv (one_sub_pos g1), eb]
    --> ⊢ pw (1 - (β + γ * (mob z e / (1 - α * mob z e))) * mob y f) = pw ((1 - β * mob y f) * …)
    have := ne0 bv
    --> this : 1 - β * mob y f ≠ 0
    congr 1; generalize mob z e / (1 - α * mob z e) = k; field_simp; /-> k : ℂ  ⊢ 1 - (β + γ * k) * mob y f = 1 - β * mob y f - γ * k * mob y f -/ ring
  rw [s2, ← mul_assoc, s1, s3]; /-> ⊢ pw D * (… * pw (1 - α * mob z e)) * (… * (pw (1 - β * mob y f) * …)) = pw D * (pw ((e + z) / (z + (starRingEnd ℂ) z)) * pw (1 - α * mob z e) * (pw ((f + y) / (y + (starRingEnd ℂ) y)) * pw (1 - β * mob y f)) * pw (1 - γ * (mob z e / (1 - α * mob z e)) * (mob y f / (1 - β * mob y f)))) -/ ring

end V
end

/-! The integral of the complete graph, as a symmetric bounded multilinear form on radial L² functions. -/
noncomputable section
namespace V
open Finset

abbrev Conf := Space × Space × Space

def Good (u : ℝ → ℂ) : Prop := MemLp (fun x : Space => u ‖x‖) 2
def N2 (u : ℝ → ℂ) : ℝ := √(∫ x : Space, ‖u ‖x‖‖ ^ 2)
def Bd (u : ℝ → ℂ) (M : ℝ) : Prop := Good u ∧ N2 u ≤ M

/-- The edges are 01, 02, 03, 12, 13 and 23. -/
def KI (a b c d e f : ℝ → ℂ) (p : Conf) : ℂ :=
  a ‖p.1‖ * b ‖p.2.1‖ * c ‖p.2.2‖ * d ‖p.1 - p.2.1‖ * e ‖p.1 - p.2.2‖ * f ‖p.2.1 - p.2.2‖
def K (a b c d e f : ℝ → ℂ) : ℂ := ∫ p, KI a b c d e f p

variable {a b c d e f : ℝ → ℂ}

lemma mp23 : MeasurePreserving (fun p : Conf => (p.1, p.2.2, p.2.1)) :=
  (MeasurePreserving.id volume).prod Measure.measurePreserving_swap
lemma mp12 : MeasurePreserving (fun p : Conf => (p.2.1, p.1, p.2.2)) :=
  mp23.comp ((measurePreserving_prodAssoc (volume : Measure Space) (volume : Measure Space) (volume : Measure Space)).comp
    Measure.measurePreserving_swap)
lemma mpsub : MeasurePreserving (fun p : Conf => (p.1, p.2.1, p.2.2 - p.2.1)) :=
  (MeasurePreserving.id volume).prod (measurePreserving_prod_sub volume volume)
lemma mpneg : MeasurePreserving (fun p : Conf => (-p.1, p.2.1, p.2.2)) :=
  (Measure.measurePreserving_neg volume).prod (MeasurePreserving.id volume)
lemma mpsub31 : MeasurePreserving (fun p : Conf => (p.1, p.2.1, p.2.2 - p.1)) :=
  mp12.comp (mpsub.comp mp12)
lemma mpsub21 : MeasurePreserving (fun p : Conf => (p.1, p.2.1 - p.1, p.2.2)) :=
  mp23.comp (mpsub31.comp mp23)
lemma mp01 : MeasurePreserving (fun p : Conf => (-p.1, p.2.1 - p.1, p.2.2 - p.1)) :=
  mpneg.comp (mpsub21.comp mpsub31)

lemma mp_integral {E} [NormedAddCommGroup E] [NormedSpace ℝ E] {Φ : Conf → Conf} (h : MeasurePreserving Φ)
    (hi : Function.Injective Φ) (g : Conf → E) : ∫ p, g p = ∫ p, g (Φ p) :=
  (h.integral_comp (h.measurable.measurableEmbedding hi) g).symm

lemma K23 (a b c d e f : ℝ → ℂ) : K a b c d e f = K a c b e d f := by
  rw [K, mp_integral mp23 (Function.Involutive.injective fun _ => rfl)]
  --> ⊢ ∫ (p : Conf), KI a b c d e f (p.1, p.2.2, p.2.1) = K a c b e d f
  congr 1; ext p; simp only [KI, norm_sub_rev p.2.2 p.2.1]; /-> p : Conf  ⊢ a ‖p.1‖ * b ‖p.2.2‖ * c ‖p.2.1‖ * d ‖p.1 - p.2.2‖ * e ‖p.1 - p.2.1‖ * f ‖p.2.1 - p.2.2‖ = a ‖p.1‖ * c ‖p.2.1‖ * b ‖p.2.2‖ * e ‖p.1 - p.2.1‖ * d ‖p.1 - p.2.2‖ * f ‖p.2.1 - p.2.2‖ -/ ring
lemma K12 (a b c d e f : ℝ → ℂ) : K a b c d e f = K b a c d f e := by
  rw [K, mp_integral mp12 (Function.Involutive.injective fun _ => rfl)]
  --> ⊢ ∫ (p : Conf), KI a b c d e f (p.2.1, p.1, p.2.2) = K b a c d f e
  congr 1; ext p; simp only [KI, norm_sub_rev p.2.1 p.1]; /-> p : Conf  ⊢ a ‖p.2.1‖ * b ‖p.1‖ * c ‖p.2.2‖ * d ‖p.1 - p.2.1‖ * e ‖p.2.1 - p.2.2‖ * f ‖p.1 - p.2.2‖ = b ‖p.1‖ * a ‖p.2.1‖ * c ‖p.2.2‖ * d ‖p.1 - p.2.1‖ * f ‖p.1 - p.2.2‖ * e ‖p.2.1 - p.2.2‖ -/ ring
lemma K01 (a b c d e f : ℝ → ℂ) : K a b c d e f = K a d e b c f := by
  rw [K, mp_integral mp01 (Function.Involutive.injective fun _ => by simp)]
  --> ⊢ ∫ (p : Conf), KI a b c d e f (-p.1, p.2.1 - p.1, p.2.2 - p.1) = K a d e b c f
  congr 1; ext p
  --> p : Conf  ⊢ KI a b c d e f (-p.1, p.2.1 - p.1, p.2.2 - p.1) = KI a d e b c f p
  simp only [KI, show ∀ x y : Space, -x - (y - x) = -y from fun _ _ => by abel, sub_sub_sub_cancel_right,
    norm_neg, norm_sub_rev _ p.1]
  --> ⊢ a ‖p.1‖ * b ‖p.1 - p.2.1‖ * c ‖p.1 - p.2.2‖ * d ‖p.2.1‖ * e ‖p.2.2‖ * f ‖p.2.1 - p.2.2‖ = a ‖p.1‖ * d ‖p.2.1‖ * e ‖p.2.2‖ * b ‖p.1 - p.2.1‖ * c ‖p.1 - p.2.2‖ * f ‖p.2.1 - p.2.2‖
  ring

lemma tree {Φ : Conf → Conf} (h : MeasurePreserving Φ) {u v w : Space → ℝ}
    (hu : Integrable u) (hv : Integrable v) (hw : Integrable w) :
    Integrable (fun p => u (Φ p).1 * (v (Φ p).2.1 * w (Φ p).2.2)) ∧
    ∫ p, u (Φ p).1 * (v (Φ p).2.1 * w (Φ p).2.2) = (∫ x, u x) * ((∫ x, v x) * ∫ x, w x) := by
  have I : Integrable (fun p : Conf => u p.1 * (v p.2.1 * w p.2.2)) := hu.mul_prod (hv.mul_prod hw)
  refine ⟨h.integrable_comp_of_integrable I, ?_⟩
  --> ⊢ ∫ (p : Conf), u (Φ p).1 * (v (Φ p).2.1 * w (Φ p).2.2) = (∫ (x : Space), u x) * ((∫ (x : Space), v x) * ∫ (x : Space), w x)
  have := integral_map (μ := volume) h.measurable.aemeasurable (f := fun p : Conf => u p.1 * (v p.2.1 * w p.2.2))
    (by rw [h.map_eq]; /-> ⊢ AEStronglyMeasurable (fun p => u p.1 * (v p.2.1 * w p.2.2)) volume -/ exact I.1)
  --> this : ∫ (y : Conf), u y.1 * (v y.2.1 * w y.2.2) ∂Measure.map Φ volume = ∫ (x : Conf), u (Φ x).1 * (v (Φ x).2.1 * w (Φ x).2.2)
  rw [← this, h.map_eq, ← integral_prod_mul v w, ← integral_prod_mul u]
  --> ⊢ ∫ (y : Conf), u y.1 * (v y.2.1 * w y.2.2) ∂volume = ∫ (z : Space × Space × Space), u z.1 * (v z.2.1 * w z.2.2) ∂volume.prod (volume.prod volume)
  rfl

lemma tree2 {Φ : Conf → Conf} (h : MeasurePreserving Φ) (ha : Good a) (hb : Good b) (hc : Good c) :
    MemLp (fun p => a ‖(Φ p).1‖ * (b ‖(Φ p).2.1‖ * c ‖(Φ p).2.2‖)) 2 ∧
    √(∫ p, ‖a ‖(Φ p).1‖ * (b ‖(Φ p).2.1‖ * c ‖(Φ p).2.2‖)‖ ^ 2) = N2 a * (N2 b * N2 c) := by
  have T := tree h ((memLp_two_iff_integrable_sq_norm ha.1).1 ha) ((memLp_two_iff_integrable_sq_norm hb.1).1 hb)
    ((memLp_two_iff_integrable_sq_norm hc.1).1 hc)
  --> T : Integrable (fun p => ‖a ‖(Φ p).1‖‖ ^ 2 * (‖b ‖(Φ p).2.1‖‖ ^ 2 * ‖c ‖(Φ p).2.2‖‖ ^ 2)) volume ∧ ∫ (p : Conf), ‖a ‖(Φ p).1‖‖ ^ 2 * (‖b ‖(Φ p).2.1‖‖ ^ 2 * ‖c ‖(Φ p).2.2‖‖ ^ 2) = (∫ (x : Space), ‖a ‖x‖‖ ^ 2) * ((∫ (x : Space), ‖b ‖x‖‖ ^ 2) * ∫ (x : Space), ‖c ‖x‖‖ ^ 2)
  have m : AEStronglyMeasurable (fun p : Conf => a ‖p.1‖ * (b ‖p.2.1‖ * c ‖p.2.2‖)) volume :=
    ha.1.comp_fst.mul (hb.1.comp_fst.mul hc.1.comp_snd).comp_snd
  constructor
  --> ⊢ MemLp (fun p => a ‖(Φ p).1‖ * (b ‖(Φ p).2.1‖ * c ‖(Φ p).2.2‖)) 2 volume
  · refine (memLp_two_iff_integrable_sq_norm (m.comp_measurePreserving h)).2 ?_
    --> ⊢ Integrable (fun x => ‖((fun p => a ‖p.1‖ * (b ‖p.2.1‖ * c ‖p.2.2‖)) ∘ Φ) x‖ ^ 2) volume
    simpa only [Function.comp, norm_mul, mul_pow] using T.1
  --> ⊢ √(∫ (p : Conf), ‖a ‖(Φ p).1‖ * (b ‖(Φ p).2.1‖ * c ‖(Φ p).2.2‖)‖ ^ 2) = N2 a * (N2 b * N2 c)
  · simp only [norm_mul, mul_pow]
    --> ⊢ √(∫ (p : Conf), ‖a ‖(Φ p).1‖‖ ^ 2 * (‖b ‖(Φ p).2.1‖‖ ^ 2 * ‖c ‖(Φ p).2.2‖‖ ^ 2)) = N2 a * (N2 b * N2 c)
    rw [T.2, Real.sqrt_mul (by positivity), Real.sqrt_mul (by positivity)]; /-> ⊢ √(∫ (x : Space), ‖a ‖x‖‖ ^ 2) * (√(∫ (x : Space), ‖b ‖x‖‖ ^ 2) * √(∫ (x : Space), ‖c ‖x‖‖ ^ 2)) = N2 a * (N2 b * N2 c) -/ rfl

/-- The complete graph is the union of two paths, so this is Cauchy and Schwarz's inequality. -/
lemma KI_holder (ha : Good a) (hb : Good b) (hc : Good c) (hd : Good d) (he : Good e) (hf : Good f) :
    Integrable (KI a b c d e f) ∧ ‖K a b c d e f‖ ≤ N2 a * N2 b * N2 c * N2 d * N2 e * N2 f := by
  have m1 : MeasurePreserving (fun p : Conf => (p.1, p.2.1 - p.1, p.2.2 - p.2.1)) := mpsub21.comp mpsub
  have m2 : MeasurePreserving (fun p : Conf => (p.2.1, p.2.2, p.1 - p.2.2)) := mpsub.comp (mp23.comp mp12)
  obtain ⟨h1, e1⟩ := tree2 m1 ha hd hf
  --> h1 : MemLp (fun p => a ‖(p.1, p.2.1 - p.1, p.2.2 - p.2.1).1‖ * (d ‖(p.1, p.2.1 - p.1, p.2.2 - p.2.1).2.1‖ * f ‖(p.1, p.2.1 - p.1, p.2.2 - p.2.1).2.2‖)) 2 volume
  --> e1 : √(∫ (p : Conf), ‖a ‖(p.1, p.2.1 - p.1, p.2.2 - p.2.1).1‖ * (d ‖(p.1, p.2.1 - p.1, p.2.2 - p.2.1).2.1‖ * f ‖(p.1, p.2.1 - p.1, p.2.2 - p.2.1).2.2‖)‖ ^ 2) = N2 a * (N2 d * N2 f)
  obtain ⟨h2, e2⟩ := tree2 m2 hb hc he
  --> h2 : MemLp (fun p => b ‖(p.2.1, p.2.2, p.1 - p.2.2).1‖ * (c ‖(p.2.1, p.2.2, p.1 - p.2.2).2.1‖ * e ‖(p.2.1, p.2.2, p.1 - p.2.2).2.2‖)) 2 volume
  --> e2 : √(∫ (p : Conf), ‖b ‖(p.2.1, p.2.2, p.1 - p.2.2).1‖ * (c ‖(p.2.1, p.2.2, p.1 - p.2.2).2.1‖ * e ‖(p.2.1, p.2.2, p.1 - p.2.2).2.2‖)‖ ^ 2) = N2 b * (N2 c * N2 e)
  dsimp only at h1 h2 e1 e2
  --> h1 : MemLp (fun p => a ‖p.1‖ * (d ‖p.2.1 - p.1‖ * f ‖p.2.2 - p.2.1‖)) 2 volume
  --> e1 : √(∫ (p : Conf), ‖a ‖p.1‖ * (d ‖p.2.1 - p.1‖ * f ‖p.2.2 - p.2.1‖)‖ ^ 2) = N2 a * (N2 d * N2 f)
  --> h2 : MemLp (fun p => b ‖p.2.1‖ * (c ‖p.2.2‖ * e ‖p.1 - p.2.2‖)) 2 volume
  --> e2 : √(∫ (p : Conf), ‖b ‖p.2.1‖ * (c ‖p.2.2‖ * e ‖p.1 - p.2.2‖)‖ ^ 2) = N2 b * (N2 c * N2 e)
  have E : KI a b c d e f = fun p : Conf => a ‖p.1‖ * (d ‖p.2.1 - p.1‖ * f ‖p.2.2 - p.2.1‖) *
      (b ‖p.2.1‖ * (c ‖p.2.2‖ * e ‖p.1 - p.2.2‖)) := by
    ext p; rw [KI, norm_sub_rev p.2.1 p.1, norm_sub_rev p.2.2 p.2.1]; /-> p : Conf  ⊢ a ‖p.1‖ * b ‖p.2.1‖ * c ‖p.2.2‖ * d ‖p.1 - p.2.1‖ * e ‖p.1 - p.2.2‖ * f ‖p.2.1 - p.2.2‖ = a ‖p.1‖ * (d ‖p.1 - p.2.1‖ * f ‖p.2.1 - p.2.2‖) * … -/ ring
  rw [K, E]
  --> ⊢ Integrable (fun p => a ‖p.1‖ * (d ‖p.2.1 - p.1‖ * f ‖p.2.2 - p.2.1‖) * (b ‖p.2.1‖ * (c ‖p.2.2‖ * e ‖p.1 - p.2.2‖))) volume ∧ ‖∫ (p : Conf), (fun p => a ‖p.1‖ * (d ‖p.2.1 - p.1‖ * f ‖p.2.2 - p.2.1‖) * (b ‖p.2.1‖ * (c ‖p.2.2‖ * e ‖p.1 - p.2.2‖))) p‖ ≤ …
  refine ⟨h1.integrable_mul h2, (norm_integral_le_integral_norm _).trans ?_⟩
  --> ⊢ ∫ (a_1 : Conf), ‖a ‖a_1.1‖ * (d ‖a_1.2.1 - a_1.1‖ * f ‖a_1.2.2 - a_1.2.1‖) * (b ‖a_1.2.1‖ * (c ‖a_1.2.2‖ * e ‖a_1.1 - a_1.2.2‖))‖ ≤ …
  have cv : ∀ {u : Conf → ℂ}, MemLp u 2 → MemLp u (ENNReal.ofReal 2) := by simp
  have := integral_mul_norm_le_Lp_mul_Lq Real.HolderConjugate.two_two (cv h1) (cv h2)
  --> this : ∫ (a_1 : Conf), ‖a ‖a_1.1‖ * (d ‖a_1.2.1 - a_1.1‖ * f ‖a_1.2.2 - a_1.2.1‖)‖ * ‖b ‖a_1.2.1‖ * (c ‖a_1.2.2‖ * e ‖a_1.1 - a_1.2.2‖)‖ ∂volume ≤ (∫ (a_1 : Conf), ‖a ‖a_1.1‖ * (d ‖a_1.2.1 - a_1.1‖ * f ‖a_1.2.2 - a_1.2.1‖)‖ ^ 2 ∂volume) ^ (1 / 2) * (∫ (a : Conf), ‖b ‖a.2.1‖ * (c ‖a.2.2‖ * e ‖a.1 - a.2.2‖)‖ ^ 2 ∂volume) ^ (1 / 2)
  simp only [Real.rpow_two, ← Real.sqrt_eq_rpow, ← norm_mul] at this
  --> this : ∫ (a_1 : Conf), ‖… * (b ‖a_1.2.1‖ * (c ‖a_1.2.2‖ * e ‖a_1.1 - a_1.2.2‖))‖ ∂volume ≤ √… * √…
  rw [e1, e2] at this
  --> this : … ≤ N2 a * (N2 d * N2 f) * (N2 b * (N2 c * N2 e))
  exact this.trans_eq (by ring)

lemma N2_nonneg (u : ℝ → ℂ) : 0 ≤ N2 u := Real.sqrt_nonneg _
lemma Bd.nonneg {M} (h : Bd a M) : 0 ≤ M := (N2_nonneg a).trans h.2
lemma Bd.mono {M M'} (h : Bd a M) (hM : M ≤ M') : Bd a M' := ⟨h.1, h.2.trans hM⟩

lemma Bd.add {M M'} (h : Bd a M) (h' : Bd b M') : Bd (fun r => a r + b r) (M + M') := by
  have g : Good fun r => a r + b r := MemLp.add h.1 h'.1
  have e : ∀ u, Good u → N2 u = lpNorm (fun x : Space => u ‖x‖) 2 volume := fun u hu => by
    --> u : ℝ → ℂ;  hu : Good u  ⊢ N2 u = lpNorm (fun x => u ‖x‖) 2 volume
    rw [lpNorm_eq_integral_norm_rpow_toReal (by simp) (by simp) hu.1, N2, Real.sqrt_eq_rpow]; /-> ⊢ (∫ (x : Space), ‖u ‖x‖‖ ^ 2) ^ (1 / 2) = (∫ (x : Space), ‖u ‖x‖‖ ^ ENNReal.toReal 2) ^ (ENNReal.toReal 2)⁻¹ -/ simp
  refine ⟨g, le_trans ?_ (add_le_add h.2 h'.2)⟩
  --> ⊢ (N2 fun r => a r + b r) ≤ N2 a + N2 b
  rw [e _ g, e _ h.1, e _ h'.1]
  --> ⊢ lpNorm (fun x => a ‖x‖ + b ‖x‖) 2 volume ≤ lpNorm (fun x => a ‖x‖) 2 volume + lpNorm (fun x => b ‖x‖) 2 volume
  exact lpNorm_add_le h.1 (by simp)

lemma K_le {A B C D E F} (ha : Bd a A) (hb : Bd b B) (hc : Bd c C) (hd : Bd d D) (he : Bd e E) (hf : Bd f F) :
    ‖K a b c d e f‖ ≤ A * B * C * D * E * F := by
  refine (KI_holder ha.1 hb.1 hc.1 hd.1 he.1 hf.1).2.trans ?_
  --> ⊢ N2 a * N2 b * N2 c * N2 d * N2 e * N2 f ≤ A * B * C * D * E * F
  have := ha.nonneg; have := hb.nonneg; have := hc.nonneg; have := hd.nonneg; have := he.nonneg
  --> this✝³ : 0 ≤ A;  this✝² : 0 ≤ B;  this✝¹ : 0 ≤ C;  this✝ : 0 ≤ D;  this : 0 ≤ E
  have := ha.2; have := hb.2; have := hc.2; have := hd.2; have := he.2; have := hf.2
  --> this✝⁴ : N2 a ≤ A;  this✝³ : N2 b ≤ B;  this✝² : N2 c ≤ C;  this✝¹ : N2 d ≤ D;  this✝ : N2 e ≤ E
  --> this : N2 f ≤ F
  gcongr <;> exact N2_nonneg _

lemma integral_comb {X} [MeasureSpace X] {s : Finset ℕ} {w : ℕ → ℂ} {u : ℕ → X → ℂ} {g : X → ℂ}
    (hu : ∀ i ∈ s, Integrable (u i)) (h : ∀ p, g p = ∑ i ∈ s, w i * u i p) :
    ∫ p, g p = ∑ i ∈ s, w i * ∫ p, u i p := by
  simp only [h, ← integral_const_mul]
  --> ⊢ ∫ (p : X), ∑ i ∈ s, w i * u i p = ∑ x ∈ s, ∫ (a : X), w x * u x a
  exact integral_finsetSum _ fun i hi => (hu i hi).const_mul _

lemma K_sum1 {s : Finset ℕ} {u : ℕ → ℝ → ℂ} (w : ℕ → ℂ) (hu : ∀ i ∈ s, Good (u i))
    (hb : Good b) (hc : Good c) (hd : Good d) (he : Good e) (hf : Good f) :
    K (fun r => ∑ i ∈ s, w i * u i r) b c d e f = ∑ i ∈ s, w i * K (u i) b c d e f :=
  integral_comb (fun i hi => (KI_holder (hu i hi) hb hc hd he hf).1) fun p => by
    --> ⊢ KI (fun r => ∑ i ∈ s, w i * u i r) b c d e f p = ∑ i ∈ s, w i * KI (u i) b c d e f p
    simp only [KI, sum_mul, mul_sum]; /-> ⊢ ∑ i ∈ s, w i * u i ‖p.1‖ * b ‖p.2.1‖ * c ‖p.2.2‖ * d ‖p.1 - p.2.1‖ * e ‖p.1 - p.2.2‖ * f ‖p.2.1 - p.2.2‖ = ∑ i ∈ s, w i * (u i ‖p.1‖ * b ‖p.2.1‖ * c ‖p.2.2‖ * d ‖p.1 - p.2.1‖ * e ‖p.1 - p.2.2‖ * f ‖p.2.1 - p.2.2‖) -/ exact sum_congr rfl fun _ _ => by ring

lemma K_sum2 {s : Finset ℕ} {u : ℕ → ℝ → ℂ} (w : ℕ → ℂ) (hu : ∀ i ∈ s, Good (u i))
    (ha : Good a) (hc : Good c) (hd : Good d) (he : Good e) (hf : Good f) :
    K a (fun r => ∑ i ∈ s, w i * u i r) c d e f = ∑ i ∈ s, w i * K a (u i) c d e f :=
  integral_comb (fun i hi => (KI_holder ha (hu i hi) hc hd he hf).1) fun p => by
    --> ⊢ KI a (fun r => ∑ i ∈ s, w i * u i r) c d e f p = ∑ i ∈ s, w i * KI a (u i) c d e f p
    simp only [KI, sum_mul, mul_sum]; /-> ⊢ ∑ i ∈ s, a ‖p.1‖ * (w i * u i ‖p.2.1‖) * c ‖p.2.2‖ * d ‖p.1 - p.2.1‖ * e ‖p.1 - p.2.2‖ * f ‖p.2.1 - p.2.2‖ = ∑ i ∈ s, w i * (a ‖p.1‖ * u i ‖p.2.1‖ * c ‖p.2.2‖ * d ‖p.1 - p.2.1‖ * e ‖p.1 - p.2.2‖ * f ‖p.2.1 - p.2.2‖) -/ exact sum_congr rfl fun _ _ => by ring

lemma K_sum3 {s : Finset ℕ} {u : ℕ → ℝ → ℂ} (w : ℕ → ℂ) (hu : ∀ i ∈ s, Good (u i))
    (ha : Good a) (hb : Good b) (hd : Good d) (he : Good e) (hf : Good f) :
    K a b (fun r => ∑ i ∈ s, w i * u i r) d e f = ∑ i ∈ s, w i * K a b (u i) d e f :=
  integral_comb (fun i hi => (KI_holder ha hb (hu i hi) hd he hf).1) fun p => by
    --> ⊢ KI a b (fun r => ∑ i ∈ s, w i * u i r) d e f p = ∑ i ∈ s, w i * KI a b (u i) d e f p
    simp only [KI, sum_mul, mul_sum]; /-> ⊢ ∑ i ∈ s, a ‖p.1‖ * b ‖p.2.1‖ * (w i * u i ‖p.2.2‖) * d ‖p.1 - p.2.1‖ * e ‖p.1 - p.2.2‖ * f ‖p.2.1 - p.2.2‖ = ∑ i ∈ s, w i * (a ‖p.1‖ * b ‖p.2.1‖ * u i ‖p.2.2‖ * d ‖p.1 - p.2.1‖ * e ‖p.1 - p.2.2‖ * f ‖p.2.1 - p.2.2‖) -/ exact sum_congr rfl fun _ _ => by ring

lemma K_sum4 {s : Finset ℕ} {u : ℕ → ℝ → ℂ} (w : ℕ → ℂ) (hu : ∀ i ∈ s, Good (u i))
    (ha : Good a) (hb : Good b) (hc : Good c) (he : Good e) (hf : Good f) :
    K a b c (fun r => ∑ i ∈ s, w i * u i r) e f = ∑ i ∈ s, w i * K a b c (u i) e f :=
  integral_comb (fun i hi => (KI_holder ha hb hc (hu i hi) he hf).1) fun p => by
    --> ⊢ KI a b c (fun r => ∑ i ∈ s, w i * u i r) e f p = ∑ i ∈ s, w i * KI a b c (u i) e f p
    simp only [KI, sum_mul, mul_sum]; /-> ⊢ ∑ i ∈ s, a ‖p.1‖ * b ‖p.2.1‖ * c ‖p.2.2‖ * (w i * u i ‖p.1 - p.2.1‖) * e ‖p.1 - p.2.2‖ * f ‖p.2.1 - p.2.2‖ = ∑ i ∈ s, w i * (a ‖p.1‖ * b ‖p.2.1‖ * c ‖p.2.2‖ * u i ‖p.1 - p.2.1‖ * e ‖p.1 - p.2.2‖ * f ‖p.2.1 - p.2.2‖) -/ exact sum_congr rfl fun _ _ => by ring

lemma K_sum5 {s : Finset ℕ} {u : ℕ → ℝ → ℂ} (w : ℕ → ℂ) (hu : ∀ i ∈ s, Good (u i))
    (ha : Good a) (hb : Good b) (hc : Good c) (hd : Good d) (hf : Good f) :
    K a b c d (fun r => ∑ i ∈ s, w i * u i r) f = ∑ i ∈ s, w i * K a b c d (u i) f :=
  integral_comb (fun i hi => (KI_holder ha hb hc hd (hu i hi) hf).1) fun p => by
    --> ⊢ KI a b c d (fun r => ∑ i ∈ s, w i * u i r) f p = ∑ i ∈ s, w i * KI a b c d (u i) f p
    simp only [KI, sum_mul, mul_sum]; /-> ⊢ ∑ i ∈ s, a ‖p.1‖ * b ‖p.2.1‖ * c ‖p.2.2‖ * d ‖p.1 - p.2.1‖ * (w i * u i ‖p.1 - p.2.2‖) * f ‖p.2.1 - p.2.2‖ = ∑ i ∈ s, w i * (a ‖p.1‖ * b ‖p.2.1‖ * c ‖p.2.2‖ * d ‖p.1 - p.2.1‖ * u i ‖p.1 - p.2.2‖ * f ‖p.2.1 - p.2.2‖) -/ exact sum_congr rfl fun _ _ => by ring

lemma K_sum6 {s : Finset ℕ} {u : ℕ → ℝ → ℂ} (w : ℕ → ℂ) (hu : ∀ i ∈ s, Good (u i))
    (ha : Good a) (hb : Good b) (hc : Good c) (hd : Good d) (he : Good e) :
    K a b c d e (fun r => ∑ i ∈ s, w i * u i r) = ∑ i ∈ s, w i * K a b c d e (u i) :=
  integral_comb (fun i hi => (KI_holder ha hb hc hd he (hu i hi)).1) fun p => by
    --> ⊢ KI a b c d e (fun r => ∑ i ∈ s, w i * u i r) p = ∑ i ∈ s, w i * KI a b c d e (u i) p
    simp only [KI, sum_mul, mul_sum]; /-> ⊢ ∑ i ∈ s, a ‖p.1‖ * b ‖p.2.1‖ * c ‖p.2.2‖ * d ‖p.1 - p.2.1‖ * e ‖p.1 - p.2.2‖ * (w i * u i ‖p.2.1 - p.2.2‖) = ∑ i ∈ s, w i * (a ‖p.1‖ * b ‖p.2.1‖ * c ‖p.2.2‖ * d ‖p.1 - p.2.1‖ * e ‖p.1 - p.2.2‖ * u i ‖p.2.1 - p.2.2‖) -/ exact sum_congr rfl fun _ _ => by ring

def sel (g h : ℝ → ℂ) (i : ℕ) : ℝ → ℂ := if i = 0 then g else h

lemma good_sum {s : Finset ℕ} {u : ℕ → ℝ → ℂ} (w : ℕ → ℂ) (hu : ∀ i ∈ s, Good (u i)) :
    Good fun r => ∑ i ∈ s, w i * u i r :=
  memLp_finsetSum _ fun i hi => MemLp.const_mul (hu i hi) _

lemma K_expand {g h : ℝ → ℂ} (hg : Good g) (hh : Good h) (x1 x2 x3 x4 x5 x6 : ℂ) :
    K (fun r => g r + x1 * h r) (fun r => g r + x2 * h r) (fun r => g r + x3 * h r)
      (fun r => g r + x4 * h r) (fun r => g r + x5 * h r) (fun r => g r + x6 * h r) =
    ∑ i ∈ range 2, x1 ^ i * ∑ j ∈ range 2, x2 ^ j * ∑ k ∈ range 2, x3 ^ k * ∑ l ∈ range 2, x4 ^ l *
      ∑ m ∈ range 2, x5 ^ m * ∑ n ∈ range 2, x6 ^ n *
      K (sel g h i) (sel g h j) (sel g h k) (sel g h l) (sel g h m) (sel g h n) := by
  have s : ∀ i, Good (sel g h i) := fun i => by unfold sel; /-> i : ℕ  ⊢ Good (if i = 0 then g else h) -/ split <;> assumption
  have s' : ∀ i ∈ range 2, Good (sel g h i) := fun i _ => s i
  have e : ∀ x r, g r + x * h r = ∑ i ∈ range 2, x ^ i * sel g h i r := by simp [sum_range_succ, sel]
  have t := fun w => good_sum w s'
  --> t : ∀ (w : ℕ → ℂ), Good fun r => ∑ i ∈ range 2, w i * sel g h i r
  simp only [e]
  --> ⊢ (K (fun r => ∑ i ∈ range 2, x1 ^ i * sel g h i r) (fun r => ∑ i ∈ range 2, x2 ^ i * sel g h i r) (fun r => ∑ i ∈ range 2, x3 ^ i * sel g h i r) (fun r => ∑ i ∈ range 2, x4 ^ i * sel g h i r) (fun r => ∑ i ∈ range 2, x5 ^ i * sel g h i r) fun r => ∑ i ∈ range 2, x6 ^ i * sel g h i r) = …
  simp only [K_sum1 _ s' (t _) (t _) (t _) (t _) (t _), K_sum2 _ s' (s _) (t _) (t _) (t _) (t _),
    K_sum3 _ s' (s _) (s _) (t _) (t _) (t _), K_sum4 _ s' (s _) (s _) (s _) (t _) (t _),
    K_sum5 _ s' (s _) (s _) (s _) (s _) (t _), K_sum6 _ s' (s _) (s _) (s _) (s _) (s _)]

/-- With `g - h` on a ring and `g + 2 h` on its diagonals, the first order in `h` cancels. -/
lemma K_third {g h : ℝ → ℂ} {M δ : ℝ} (hg : Bd g M) (hh : Bd h δ) (hδ : δ ≤ M) :
    |(K g g g g g g).re - ((K (fun r => g r + 2 * h r) (fun r => g r + -1 * h r) (fun r => g r + -1 * h r)
      (fun r => g r + -1 * h r) (fun r => g r + -1 * h r) (fun r => g r + 2 * h r)).re
      + 12 * (K h h g g g g).re - 6 * (K h g g g g h).re)| ≤ 109 * (δ ^ 3 * M ^ 3) := by
  have d0 := hh.nonneg
  --> d0 : 0 ≤ δ
  have M0 := hg.nonneg
  --> M0 : 0 ≤ M
  have p4 : δ ^ 3 * M ^ 2 * δ ≤ δ ^ 3 * M ^ 2 * M := by gcongr
  have p5 : δ ^ 3 * M * δ ^ 2 ≤ δ ^ 3 * M * M ^ 2 := by gcongr
  have p6 : δ ^ 3 * δ ^ 3 ≤ δ ^ 3 * M ^ 3 := by gcongr
  have R : ∀ {z : ℂ} {x : ℝ}, ‖z‖ ≤ x → -x ≤ z.re ∧ z.re ≤ x := fun h => abs_le.1 ((Complex.abs_re_le_norm _).trans h)
  rw [K_expand hg.1 hh.1]
  --> ⊢ |(K g g g g g g).re - ((∑ i ∈ range 2, 2 ^ i * ∑ j ∈ range 2, (-1) ^ j * ∑ k ∈ range 2, (-1) ^ k * ∑ l ∈ range 2, (-1) ^ l * ∑ m ∈ range 2, (-1) ^ m * ∑ n ∈ range 2, 2 ^ n * K (sel g h i) (sel g h j) (sel g h k) (sel g h l) (sel g h m) (sel g h n)).re + 12 * (K h h g g g g).re - 6 * (K h g g g g h).re)| ≤ 109 * (δ ^ 3 * M ^ 3)
  simp only [sum_range_succ, sum_range_zero, sel, if_true, one_ne_zero, if_false, pow_zero, pow_one, zero_add, one_mul]
  rw [K12 g g g g g h, K23 g g g g h g, K01 g g g h g g, K23 g g h g g g, K12 g h g g g g,
    K23 g g h h g g, K12 g h g g h g,
    K23 g g g g h h, K12 g g g h g h, K01 g g g h h g, K12 g g h g g h, K23 g g h g h g, K12 g h g g g h,
    K23 h g g g h g, K12 g h g h g g, K01 h g g h g g, K12 g h h g g g, K23 h g h g g g]
  simp only [Complex.add_re, neg_one_mul, two_mul, Complex.neg_re]
  rw [abs_le]
  constructor
  · linear_combination 2 * (R (K_le hg hg hg hh hh hh)).2 + 2 * (R (K_le hg hg hh hg hh hh)).2 + 2 * (R (K_le hg hg hh hh hg hh)).2 +
      1 * (R (K_le hg hg hh hh hh hg)).1 + 2 * (R (K_le hg hg hh hh hh hh)).1 + 2 * (R (K_le hg hh hg hg hh hh)).2 +
      2 * (R (K_le hg hh hg hh hg hh)).2 + 1 * (R (K_le hg hh hg hh hh hg)).1 + 2 * (R (K_le hg hh hg hh hh hh)).1 +
      2 * (R (K_le hg hh hh hg hg hh)).2 + 1 * (R (K_le hg hh hh hg hh hg)).1 + 2 * (R (K_le hg hh hh hg hh hh)).1 +
      1 * (R (K_le hg hh hh hh hg hg)).1 + 2 * (R (K_le hg hh hh hh hg hh)).1 + 1 * (R (K_le hg hh hh hh hh hg)).2 +
      2 * (R (K_le hg hh hh hh hh hh)).2 + 4 * (R (K_le hh hg hg hg hh hh)).1 + 4 * (R (K_le hh hg hg hh hg hh)).1 +
      2 * (R (K_le hh hg hg hh hh hg)).2 + 4 * (R (K_le hh hg hg hh hh hh)).2 + 4 * (R (K_le hh hg hh hg hg hh)).1 +
      2 * (R (K_le hh hg hh hg hh hg)).2 + 4 * (R (K_le hh hg hh hg hh hh)).2 + 2 * (R (K_le hh hg hh hh hg hg)).2 +
      4 * (R (K_le hh hg hh hh hg hh)).2 + 2 * (R (K_le hh hg hh hh hh hg)).1 + 4 * (R (K_le hh hg hh hh hh hh)).1 +
      4 * (R (K_le hh hh hg hg hg hh)).1 + 2 * (R (K_le hh hh hg hg hh hg)).2 + 4 * (R (K_le hh hh hg hg hh hh)).2 +
      2 * (R (K_le hh hh hg hh hg hg)).2 + 4 * (R (K_le hh hh hg hh hg hh)).2 + 2 * (R (K_le hh hh hg hh hh hg)).1 +
      4 * (R (K_le hh hh hg hh hh hh)).1 + 2 * (R (K_le hh hh hh hg hg hg)).2 + 4 * (R (K_le hh hh hh hg hg hh)).2 +
      2 * (R (K_le hh hh hh hg hh hg)).1 + 4 * (R (K_le hh hh hh hg hh hh)).1 + 2 * (R (K_le hh hh hh hh hg hg)).1 +
      4 * (R (K_le hh hh hh hh hg hh)).1 + 2 * (R (K_le hh hh hh hh hh hg)).2 + 4 * (R (K_le hh hh hh hh hh hh)).2 +
      41 * p4 + 20 * p5 + 4 * p6
  · linear_combination 2 * (R (K_le hg hg hg hh hh hh)).1 + 2 * (R (K_le hg hg hh hg hh hh)).1 + 2 * (R (K_le hg hg hh hh hg hh)).1 +
      1 * (R (K_le hg hg hh hh hh hg)).2 + 2 * (R (K_le hg hg hh hh hh hh)).2 + 2 * (R (K_le hg hh hg hg hh hh)).1 +
      2 * (R (K_le hg hh hg hh hg hh)).1 + 1 * (R (K_le hg hh hg hh hh hg)).2 + 2 * (R (K_le hg hh hg hh hh hh)).2 +
      2 * (R (K_le hg hh hh hg hg hh)).1 + 1 * (R (K_le hg hh hh hg hh hg)).2 + 2 * (R (K_le hg hh hh hg hh hh)).2 +
      1 * (R (K_le hg hh hh hh hg hg)).2 + 2 * (R (K_le hg hh hh hh hg hh)).2 + 1 * (R (K_le hg hh hh hh hh hg)).1 +
      2 * (R (K_le hg hh hh hh hh hh)).1 + 4 * (R (K_le hh hg hg hg hh hh)).2 + 4 * (R (K_le hh hg hg hh hg hh)).2 +
      2 * (R (K_le hh hg hg hh hh hg)).1 + 4 * (R (K_le hh hg hg hh hh hh)).1 + 4 * (R (K_le hh hg hh hg hg hh)).2 +
      2 * (R (K_le hh hg hh hg hh hg)).1 + 4 * (R (K_le hh hg hh hg hh hh)).1 + 2 * (R (K_le hh hg hh hh hg hg)).1 +
      4 * (R (K_le hh hg hh hh hg hh)).1 + 2 * (R (K_le hh hg hh hh hh hg)).2 + 4 * (R (K_le hh hg hh hh hh hh)).2 +
      4 * (R (K_le hh hh hg hg hg hh)).2 + 2 * (R (K_le hh hh hg hg hh hg)).1 + 4 * (R (K_le hh hh hg hg hh hh)).1 +
      2 * (R (K_le hh hh hg hh hg hg)).1 + 4 * (R (K_le hh hh hg hh hg hh)).1 + 2 * (R (K_le hh hh hg hh hh hg)).2 +
      4 * (R (K_le hh hh hg hh hh hh)).2 + 2 * (R (K_le hh hh hh hg hg hg)).1 + 4 * (R (K_le hh hh hh hg hg hh)).1 +
      2 * (R (K_le hh hh hh hg hh hg)).2 + 4 * (R (K_le hh hh hh hg hh hh)).2 + 2 * (R (K_le hh hh hh hh hg hg)).2 +
      4 * (R (K_le hh hh hh hh hg hh)).2 + 2 * (R (K_le hh hh hh hh hh hg)).1 + 4 * (R (K_le hh hh hh hh hh hh)).1 +
      41 * p4 + 20 * p5 + 4 * p6

/-- The functions have norms at most `M`, and their difference at most `δ`. -/
def Close (u v : ℝ → ℂ) (M δ : ℝ) : Prop := Bd u M ∧ Bd v M ∧ Bd (fun r => u r - v r) δ

lemma Bd.close {M} (h : Bd a M) : Close a a M 0 := ⟨h, h, by simp [Bd, Good, N2]⟩

lemma K_close {a' b' c' d' e' f' A B C D E F x1 x2 x3 x4 x5 x6} (ha : Close a a' A x1) (hb : Close b b' B x2)
    (hc : Close c c' C x3) (hd : Close d d' D x4) (he : Close e e' E x5) (hf : Close f f' F x6) :
    |(K a b c d e f).re - (K a' b' c' d' e' f').re| ≤ x1 * B * C * D * E * F + A * x2 * C * D * E * F
      + A * B * x3 * D * E * F + A * B * C * x4 * E * F + A * B * C * D * x5 * F + A * B * C * D * E * x6 := by
  obtain ⟨a1, a2, a3⟩ := ha; obtain ⟨b1, b2, b3⟩ := hb; obtain ⟨c1, c2, c3⟩ := hc
  --> a1 : Bd a A;  a2 : Bd a' A;  a3 : Bd (fun r => a r - a' r) x1;  b1 : Bd b B;  b2 : Bd b' B
  --> b3 : Bd (fun r => b r - b' r) x2;  c1 : Bd c C;  c2 : Bd c' C;  c3 : Bd (fun r => c r - c' r) x3
  obtain ⟨d1, d2, d3⟩ := hd; obtain ⟨e1, e2, e3⟩ := he; obtain ⟨f1, f2, f3⟩ := hf
  --> d1 : Bd d D;  d2 : Bd d' D;  d3 : Bd (fun r => d r - d' r) x4;  e1 : Bd e E;  e2 : Bd e' E
  --> e3 : Bd (fun r => e r - e' r) x5;  f1 : Bd f F;  f2 : Bd f' F;  f3 : Bd (fun r => f r - f' r) x6
  have one : ∀ {a b c d e f A B C D E F}, Bd a A → Bd b B → Bd c C → Bd d D → Bd e E → Bd f F →
      Integrable (KI a b c d e f) ∧ ‖∫ p, KI a b c d e f p‖ ≤ A * B * C * D * E * F :=
    fun a b c d e f => ⟨(KI_holder a.1 b.1 c.1 d.1 e.1 f.1).1, K_le a b c d e f⟩
  have add : ∀ {u v : Conf → ℂ} {x y : ℝ}, Integrable u ∧ ‖∫ p, u p‖ ≤ x → Integrable v ∧ ‖∫ p, v p‖ ≤ y →
      Integrable (fun p => u p + v p) ∧ ‖∫ p, u p + v p‖ ≤ x + y :=
    fun u v => ⟨u.1.add v.1, by rw [integral_add u.1 v.1]; /-> u✝ v✝ : Conf → ℂ;  u : Integrable u✝ volume ∧ ‖∫ (p : Conf), u✝ p‖ ≤ x✝;  v : Integrable v✝ volume ∧ ‖∫ (p : Conf), v✝ p‖ ≤ y✝  ⊢ ‖∫ (a : Conf), u✝ a ∂volume + ∫ (a : Conf), v✝ a ∂volume‖ ≤ x✝ + y✝ -/ exact norm_add_le_of_le u.2 v.2⟩
  have := (add (add (add (add (add (one a3 b1 c1 d1 e1 f1) (one a2 b3 c1 d1 e1 f1)) (one a2 b2 c3 d1 e1 f1))
    (one a2 b2 c2 d3 e1 f1)) (one a2 b2 c2 d2 e3 f1)) (one a2 b2 c2 d2 e2 f3)).2
  --> this : ‖∫ (p : Conf), KI (fun r => a r - a' r) b c d e f p + KI a' (fun r => b r - b' r) c d e f p + KI a' b' (fun r => c r - c' r) d e f p + KI a' b' c' (fun r => d r - d' r) e f p + KI a' b' c' d' (fun r => e r - e' r) f p + KI a' b' c' d' e' (fun r => f r - f' r) p‖ ≤ x1 * B * C * D * E * F + A * x2 * C * D * E * F + A * B * x3 * D * E * F + A * B * C * x4 * E * F + A * B * C * D * x5 * F + A * B * C * D * E * x6
  rw [← Complex.sub_re]
  --> ⊢ |(K a b c d e f - K a' b' c' d' e' f').re| ≤ …
  refine (Complex.abs_re_le_norm _).trans (le_of_eq_of_le ?_ this)
  --> ⊢ ‖K a b c d e f - K a' b' c' d' e' f'‖ = ‖∫ (p : Conf), KI (fun r => a r - a' r) b c d e f p + KI a' (fun r => b r - b' r) c d e f p + KI a' b' (fun r => c r - c' r) d e f p + KI a' b' c' (fun r => d r - d' r) e f p + KI a' b' c' d' (fun r => e r - e' r) f p + KI a' b' c' d' e' (fun r => f r - f' r) p‖
  rw [K, K, ← integral_sub (one a1 b1 c1 d1 e1 f1).1 (one a2 b2 c2 d2 e2 f2).1]
  --> ⊢ ‖∫ (a_1 : Conf), KI a b c d e f a_1 - KI a' b' c' d' e' f' a_1 ∂volume‖ = …
  congr 2; ext p; simp only [KI]; /-> p : Conf  ⊢ (long) -/ ring

end V
end

/-! Gaussian integrals. -/
noncomputable section
namespace V
open Numerics Finset ComplexConjugate

def G (a : ℂ) (r : ℝ) : ℂ := Complex.exp (-a * r ^ 2)

lemma G_mul (a b : ℂ) (r : ℝ) : G a r * G b r = G (a + b) r := by
  simp only [G, ← Complex.exp_add]; congr 1; /-> ⊢ -a * ↑r ^ 2 + -b * ↑r ^ 2 = -(a + b) * ↑r ^ 2 -/ ring

lemma norm_G (a : ℂ) (r : ℝ) : ‖G a r‖ = Real.exp (-a.re * r ^ 2) := by
  simp [G, Complex.norm_exp, ← Complex.ofReal_pow]

lemma integrable_G {a : ℂ} (h : 0 < a.re) : Integrable fun x : Space => G a ‖x‖ := by
  simpa [G] using GaussianFourier.integrable_cexp_neg_mul_sq_norm_add h 0 (0 : Space)

lemma good_G {a : ℂ} (h : 0 < a.re) : Good (G a) := by
  refine (memLp_two_iff_integrable_sq_norm (integrable_G h).1).2 ?_
  --> ⊢ Integrable (fun x => ‖G a ‖x‖‖ ^ 2) volume
  simpa only [sq, ← norm_mul, G_mul] using (integrable_G (add_pos' h h.le)).norm

lemma pi32_pos : 0 < pi32 := by unfold pi32; positivity

lemma int1 {s : ℂ} (h : 0 < s.re) (p q k : ℂ) (x y : Space) :
    ∫ z : Space, Complex.exp (-(k + s * ‖z‖ ^ 2 + 2 * p * inner ℝ y z + 2 * q * inner ℝ x z)) =
    pi32 * pw s * Complex.exp (-k + (p ^ 2 * ‖y‖ ^ 2 + 2 * p * q * inner ℝ x y + q ^ 2 * ‖x‖ ^ 2) / s) := by
  have n2 : ∀ z : Space, (‖z‖ : ℂ) ^ 2 = (z 0 : ℂ) ^ 2 + (z 1 : ℂ) ^ 2 + (z 2 : ℂ) ^ 2 := fun z => by
    --> z : Space  ⊢ ↑‖z‖ ^ 2 = ↑(z.ofLp 0) ^ 2 + ↑(z.ofLp 1) ^ 2 + ↑(z.ofLp 2) ^ 2
    norm_cast; /-> ⊢ ‖z‖ ^ 2 = z.ofLp 0 ^ 2 + z.ofLp 1 ^ 2 + z.ofLp 2 ^ 2 -/ simp [EuclideanSpace.norm_sq_eq, Fin.sum_univ_three]
  have i2 : ∀ x z : Space, (inner ℝ x z : ℂ) = (x 0 : ℂ) * z 0 + (x 1 : ℂ) * z 1 + (x 2 : ℂ) * z 2 := fun x z => by
    --> z : Space
    --> ⊢ ↑(inner ℝ x z) = ↑(x.ofLp 0) * ↑(z.ofLp 0) + ↑(x.ofLp 1) * ↑(z.ofLp 1) + ↑(x.ofLp 2) * ↑(z.ofLp 2)
    norm_cast; /-> ⊢ inner ℝ x z = x.ofLp 0 * z.ofLp 0 + x.ofLp 1 * z.ofLp 1 + x.ofLp 2 * z.ofLp 2 -/ simp [PiLp.inner_apply, Fin.sum_univ_three, mul_comm]
  have H := GaussianFourier.integral_cexp_neg_mul_sum_add h fun i : Fin 3 => -2 * (p * y i + q * x i)
  --> H : ∫ (v : Fin 3 → ℝ), Complex.exp (-s * ∑ i, ↑(v i) ^ 2 + ∑ i, -2 * (p * ↑(y.ofLp i) + q * ↑(x.ofLp i)) * ↑(v i)) = (↑Real.pi / s) ^ (↑(Fintype.card (Fin 3)) / 2) * Complex.exp ((∑ i, (-2 * (p * ↑(y.ofLp i) + q * ↑(x.ofLp i))) ^ 2) / (4 * s))
  have s0 := ne0 h
  --> s0 : s ≠ 0
  have e : ((Real.pi : ℂ) / s) ^ ((Fintype.card (Fin 3) : ℂ) / 2) = pi32 * pw s := by
    have h1 : 0 < ((Real.pi : ℂ) / s).re := by
      rw [div_eq_mul_inv, Complex.re_ofReal_mul]; /-> ⊢ 0 < Real.pi * s⁻¹.re -/ exact mul_pos Real.pi_pos (inv_pos' h)
    have h2 := pw_mul h1 h
    --> h2 : pw (↑Real.pi / s * s) = pw (↑Real.pi / s) * pw s
    rw [div_mul_cancel₀ _ s0, pw_real Real.pi_pos, pw_eq (Or.inl h1), ← pi32] at h2
    --> h2 : ↑pi32⁻¹ = ((↑Real.pi / s) ^ (3 / 2))⁻¹ * pw s
    have : (pi32 : ℂ) ≠ 0 := by exact_mod_cast pi32_pos.ne'
    have h3 : ((Real.pi : ℂ) / s) ^ (3 / 2 : ℂ) ≠ 0 := by simp [s0]
    simp only [Fintype.card_fin, Nat.cast_ofNat]
    --> ⊢ (↑Real.pi / s) ^ (3 / 2) = ↑pi32 * pw s
    push_cast at h2; field_simp at h2; /-> h2 : (↑Real.pi / s) ^ (3 / 2) = ↑pi32 * pw s -/ exact h2
  rw [e] at H
  --> H : … = ↑pi32 * pw s * …
  rw [← (PiLp.volume_preserving_toLp (Fin 3)).integral_comp (MeasurableEquiv.toLp 2 _).measurableEmbedding]
  --> ⊢ ∫ (x_1 : Fin 3 → ℝ), Complex.exp (-(k + s * ↑‖WithLp.toLp 2 x_1‖ ^ 2 + 2 * p * ↑(inner ℝ y (WithLp.toLp 2 x_1)) + 2 * q * ↑(inner ℝ x (WithLp.toLp 2 x_1)))) ∂volume = …
  have H2 := congrArg (Complex.exp (-k) * ·) H
  --> H2 : Complex.exp (-k) * ∫ (v : Fin 3 → ℝ), Complex.exp (-s * ∑ i, ↑(v i) ^ 2 + ∑ i, -2 * (p * ↑(y.ofLp i) + q * ↑(x.ofLp i)) * ↑(v i)) = Complex.exp (-k) * (↑pi32 * pw s * Complex.exp ((∑ i, (-2 * (p * ↑(y.ofLp i) + q * ↑(x.ofLp i))) ^ 2) / (4 * s)))
  simp only [← integral_const_mul] at H2
  --> H2 : ∫ (a : Fin 3 → ℝ), Complex.exp (-k) * Complex.exp (-s * ∑ i, ↑(a i) ^ 2 + ∑ x_1, -2 * (p * ↑(y.ofLp x_1) + q * ↑(x.ofLp x_1)) * ↑(a x_1)) = Complex.exp (-k) * (↑pi32 * pw s * Complex.exp ((∑ x_1, (-2 * (p * ↑(y.ofLp x_1) + q * ↑(x.ofLp x_1))) ^ 2) / (4 * s)))
  refine Eq.trans ?_ (H2.trans ?_)
  --> ⊢ … = ∫ (a : Fin 3 → ℝ), Complex.exp (-k) * Complex.exp (-s * ∑ i, ↑(a i) ^ 2 + ∑ x_1, -2 * (p * ↑(y.ofLp x_1) + q * ↑(x.ofLp x_1)) * ↑(a x_1))
  · congr 1; ext v; rw [← Complex.exp_add]; congr 1
    --> v : Fin 3 → ℝ
    --> ⊢ -(k + s * ↑‖WithLp.toLp 2 v‖ ^ 2 + 2 * p * ↑(inner ℝ y (WithLp.toLp 2 v)) + 2 * q * ↑(inner ℝ x (WithLp.toLp 2 v))) = -k + (-s * ∑ i, ↑(v i) ^ 2 + ∑ x_1, … * ↑(v x_1))
    simp only [n2, i2, Fin.sum_univ_three]; /-> ⊢ -(k + s * (↑(v 0) ^ 2 + ↑(v 1) ^ 2 + ↑(v 2) ^ 2) + 2 * p * (↑(y.ofLp 0) * ↑(v 0) + ↑(y.ofLp 1) * ↑(v 1) + ↑(y.ofLp 2) * ↑(v 2)) + 2 * q * (↑(x.ofLp 0) * ↑(v 0) + ↑(x.ofLp 1) * ↑(v 1) + ↑(x.ofLp 2) * ↑(v 2))) = -k + (-s * (↑(v 0) ^ 2 + ↑(v 1) ^ 2 + ↑(v 2) ^ 2) + (-2 * (p * ↑(y.ofLp 0) + q * ↑(x.ofLp 0)) * ↑(v 0) + -2 * (p * ↑(y.ofLp 1) + q * ↑(x.ofLp 1)) * ↑(v 1) + -2 * (p * ↑(y.ofLp 2) + q * ↑(x.ofLp 2)) * ↑(v 2))) -/ ring
  --> ⊢ Complex.exp (-k) * (↑pi32 * pw s * Complex.exp ((∑ x_1, (-2 * (p * ↑(y.ofLp x_1) + q * ↑(x.ofLp x_1))) ^ 2) / (4 * s))) = …
  · rw [mul_left_comm, ← Complex.exp_add]; congr 2
    --> ⊢ -k + … / (4 * s) = -k + …
    simp only [n2, i2, Fin.sum_univ_three]; field_simp; /-> ⊢ -(k * 4 * s) + 2 ^ 2 * ((p * ↑(y.ofLp 0) + q * ↑(x.ofLp 0)) ^ 2 + (p * ↑(y.ofLp 1) + q * ↑(x.ofLp 1)) ^ 2 + (p * ↑(y.ofLp 2) + q * ↑(x.ofLp 2)) ^ 2) = 4 * (-(k * s) + (p * (p * (↑(y.ofLp 0) ^ 2 + ↑(y.ofLp 1) ^ 2 + ↑(y.ofLp 2) ^ 2) + 2 * q * (↑(y.ofLp 0) * ↑(x.ofLp 0) + ↑(y.ofLp 1) * ↑(x.ofLp 1) + ↑(y.ofLp 2) * ↑(x.ofLp 2))) + q ^ 2 * (↑(x.ofLp 0) ^ 2 + ↑(x.ofLp 1) ^ 2 + ↑(x.ofLp 2) ^ 2))) -/ ring

lemma int_G {a : ℂ} (h : 0 < a.re) : ∫ x : Space, G a ‖x‖ = pi32 * pw a := by
  simpa [G] using int1 h 0 0 0 0 0

lemma sub_sq' (x y : Space) : (‖x - y‖ : ℂ) ^ 2 = (‖x‖ : ℂ) ^ 2 - 2 * inner ℝ x y + (‖y‖ : ℂ) ^ 2 := by
  exact_mod_cast norm_sub_sq_real x y
lemma add_sq' (x y : Space) : (‖x + y‖ : ℂ) ^ 2 = (‖x‖ : ℂ) ^ 2 + 2 * inner ℝ x y + (‖y‖ : ℂ) ^ 2 := by
  exact_mod_cast norm_add_sq_real x y

lemma conv_G {a b : ℂ} (ha : 0 < a.re) (hb : 0 < b.re) (x : Space) :
    ∫ y : Space, G a ‖y‖ * G b ‖x - y‖ = pi32 * pw (a + b) * G (a * b / (a + b)) ‖x‖ := by
  have h := add_pos' ha hb.le
  --> h : 0 < (a + b).re
  have := ne0 h
  --> this : a + b ≠ 0
  refine Eq.trans ?_ ((int1 h 0 (-b) (b * ‖x‖ ^ 2) x x).trans ?_)
  --> ⊢ … = ∫ (z : Space), Complex.exp (-(b * ↑‖x‖ ^ 2 + (a + b) * ↑‖z‖ ^ 2 + 2 * 0 * ↑(inner ℝ x z) + 2 * -b * ↑(inner ℝ x z)))
  · congr 1; ext y; simp only [G, ← Complex.exp_add, sub_sq']; congr 1; /-> y : Space  ⊢ -a * ↑‖y‖ ^ 2 + -b * (↑‖x‖ ^ 2 - 2 * ↑(inner ℝ x y) + ↑‖y‖ ^ 2) = -(b * ↑‖x‖ ^ 2 + (a + b) * ↑‖y‖ ^ 2 + 2 * 0 * ↑(inner ℝ x y) + 2 * -b * ↑(inner ℝ x y)) -/ ring
  --> ⊢ ↑pi32 * pw (a + b) * Complex.exp (-(b * ↑‖x‖ ^ 2) + (0 ^ 2 * ↑‖x‖ ^ 2 + 2 * 0 * -b * ↑(inner ℝ x x) + (-b) ^ 2 * ↑‖x‖ ^ 2) / (a + b)) = …
  · unfold G; congr 2; field_simp; /-> ⊢ -(b * ↑‖x‖ ^ 2 * (a + b)) + (0 * (↑‖x‖ ^ 2 * 0 + -(b * 2 * ↑(inner ℝ x x))) + b ^ 2 * ↑‖x‖ ^ 2) = -(b * ↑‖x‖ ^ 2 * a) -/ ring

def J2 (A B C e f : ℂ) : ℂ := pw (e + A) * pw (f + (B - C / (e + A)))
def J3 (s p q A B C e f : ℂ) : ℂ :=
  pw s * J2 (A - p / s * p) (B - q / s * q) ((C - p / s * q) * (C - p / s * q)) e f
def PD3 (s p q A B C : ℂ) : Prop :=
  0 < s.re ∧ PD (A - p / s * p) (B - q / s * q) ((C - p / s * q) * (C - p / s * q))

lemma energy {a : ℂ} (h : 0 < a.re) (u : ℂ) : 0 ≤ (a * (u * conj u)).re := by
  rw [Complex.mul_conj, Complex.re_mul_ofReal]; /-> ⊢ 0 ≤ a.re * Complex.normSq u -/ exact mul_nonneg h.le (Complex.normSq_nonneg _)
lemma re_add {a b : ℂ} (ha : 0 ≤ a.re) (hb : 0 ≤ b.re) : 0 ≤ (a + b).re := add_nonneg ha hb
lemma re_eq {a b : ℂ} (ha : 0 ≤ a.re) (h : a = b) : 0 ≤ b.re := h ▸ ha

lemma pd_of {A B C : ℂ} (h : ∀ u v : ℂ, 0 ≤ (A * (u * conj u) + B * (v * conj v) + C * (u * conj v + v * conj u)).re) :
    PD A B (C * C) := by
  have a : 0 ≤ A.re := by simpa using h 1 0
  have b : 0 ≤ B.re := by simpa using h 0 1
  refine ⟨a, b, fun e he => ?_, fun e he => ?_⟩
  --> e : ℂ;  he : 0 < e.re  ⊢ 0 ≤ (B - C * C / (e + A)).re
  · have := ne0 (add_pos' he a)
    --> this : e + A ≠ 0
    apply re_eq (re_add (h (-C / (e + A)) 1) (energy he (-C / (e + A))))
    --> ⊢ A * (-C / (e + A) * (starRingEnd ℂ) (-C / (e + A))) + B * (1 * (starRingEnd ℂ) 1) + C * (-C / (e + A) * (starRingEnd ℂ) 1 + 1 * (starRingEnd ℂ) (-C / (e + A))) + e * (-C / (e + A) * (starRingEnd ℂ) (-C / (e + A))) = B - C * C / (e + A)
    generalize conj (-C / (e + A)) = w; rw [map_one]; field_simp; /-> w : ℂ  ⊢ -(A * C * w) + (e + A) * B + C * (-C + (e + A) * w) + -(C * e * w) = (e + A) * B - C ^ 2 -/ ring
  --> e : ℂ;  he : 0 < e.re  ⊢ 0 ≤ (A - C * C / (e + B)).re
  · have := ne0 (add_pos' he b)
    --> this : e + B ≠ 0
    apply re_eq (re_add (h 1 (-C / (e + B))) (energy he (-C / (e + B))))
    --> ⊢ A * (1 * (starRingEnd ℂ) 1) + B * (-C / (e + B) * (starRingEnd ℂ) (-C / (e + B))) + C * (1 * (starRingEnd ℂ) (-C / (e + B)) + -C / (e + B) * (starRingEnd ℂ) 1) + e * (-C / (e + B) * (starRingEnd ℂ) (-C / (e + B))) = A - C * C / (e + B)
    generalize conj (-C / (e + B)) = w; rw [map_one]; field_simp; /-> w : ℂ  ⊢ A * (e + B) + -(B * C * w) + C * ((e + B) * w + -C) + -(C * e * w) = A * (e + B) - C ^ 2 -/ ring

lemma pd3_of {s p q A B C : ℂ} (hs : 0 < s.re) (h : ∀ u v w : ℂ, 0 ≤ (A * (u * conj u) + B * (v * conj v)
    + s * (w * conj w) + C * (u * conj v + v * conj u) + p * (u * conj w + w * conj u)
    + q * (v * conj w + w * conj v)).re) : PD3 s p q A B C := by
  have := ne0 hs
  --> this : s ≠ 0
  refine ⟨hs, pd_of fun u v => re_eq (h u v (-(p * u + q * v) / s)) ?_⟩
  --> u v : ℂ  ⊢ (long)
  generalize conj (-(p * u + q * v) / s) = w; field_simp; /-> w : ℂ  ⊢ s * (A * u * (starRingEnd ℂ) u + B * v * (starRingEnd ℂ) v + -((u * p + v * q) * w) + C * (u * (starRingEnd ℂ) v + (starRingEnd ℂ) u * v)) + p * (u * s * w + -((starRingEnd ℂ) u * (u * p + v * q))) + q * (v * s * w + -((starRingEnd ℂ) v * (u * p + v * q))) = u * (starRingEnd ℂ) u * (A * s - p ^ 2) + v * (starRingEnd ℂ) v * (B * s - q ^ 2) + (u * (starRingEnd ℂ) v + (starRingEnd ℂ) u * v) * (s * C - p * q) -/ ring

lemma int3 {s p q A B C e f : ℂ} (H : PD3 s p q A B C) (he : 0 < e.re) (hf : 0 < f.re) {F : Conf → ℂ}
    (hF : Integrable F) (h : ∀ x y z, F (x, y, z) = Complex.exp (-(((e + A) * ‖y‖ ^ 2 + (f + B) * ‖x‖ ^ 2
      + 2 * C * inner ℝ x y) + s * ‖z‖ ^ 2 + 2 * p * inner ℝ y z + 2 * q * inner ℝ x z))) :
    ∫ p, F p = (pi32 : ℂ) ^ 3 * J3 s p q A B C e f := by
  have h2 := add_pos' he H.2.a
  --> h2 : 0 < (e + (A - p / s * p)).re
  have h3 := add_pos' hf (H.2.ab e he)
  --> h3 : 0 < (f + (B - q / s * q - (C - p / s * q) * (C - p / s * q) / (e + (A - p / s * p)))).re
  have e1 : ∫ p, F p = ∫ x, ∫ y, ∫ z, F (x, y, z) :=
    (integral_prod F hF).trans (integral_congr_ae (hF.prod_right_ae.mono fun x hx => integral_prod _ hx))
  have e2 : ∀ x, ∫ y, ∫ z, F (x, y, z) = pi32 * pw s * (pi32 * pw (e + (A - p / s * p)) *
      G (f + (B - q / s * q - (C - p / s * q) * (C - p / s * q) / (e + (A - p / s * p)))) ‖x‖) := by
    intro x
    --> x : Space
    simp only [h, int1 H.1, integral_const_mul]
    --> ⊢ ↑pi32 * pw s * ∫ (a : Space), Complex.exp (-((e + A) * ↑‖a‖ ^ 2 + (f + B) * ↑‖x‖ ^ 2 + 2 * C * ↑(inner ℝ x a)) + (p ^ 2 * ↑‖a‖ ^ 2 + 2 * p * q * ↑(inner ℝ x a) + q ^ 2 * ↑‖x‖ ^ 2) / s) = …
    congr 1
    --> ⊢ … = ↑pi32 * pw (e + (A - p / s * p)) * …
    refine Eq.trans ?_ ((int1 h2 0 (C - p / s * q) ((f + (B - q / s * q)) * ‖x‖ ^ 2) x x).trans ?_)
    --> ⊢ … = ∫ (z : Space), Complex.exp (-((f + (B - q / s * q)) * ↑‖x‖ ^ 2 + (e + (A - p / s * p)) * ↑‖z‖ ^ 2 + 2 * 0 * ↑(inner ℝ x z) + 2 * (C - p / s * q) * ↑(inner ℝ x z)))
    · congr 1; ext y; congr 1; /-> y : Space  ⊢ -((e + A) * ↑‖y‖ ^ 2 + (f + B) * ↑‖x‖ ^ 2 + 2 * C * ↑(inner ℝ x y)) + (p ^ 2 * ↑‖y‖ ^ 2 + 2 * p * q * ↑(inner ℝ x y) + q ^ 2 * ↑‖x‖ ^ 2) / s = -((f + (B - q / s * q)) * ↑‖x‖ ^ 2 + (e + (A - p / s * p)) * ↑‖y‖ ^ 2 + 2 * 0 * ↑(inner ℝ x y) + 2 * (C - p / s * q) * ↑(inner ℝ x y)) -/ ring
    --> ⊢ ↑pi32 * pw (e + (A - p / s * p)) * Complex.exp (-((f + (B - q / s * q)) * ↑‖x‖ ^ 2) + (0 ^ 2 * ↑‖x‖ ^ 2 + 2 * 0 * (C - p / s * q) * ↑(inner ℝ x x) + (C - p / s * q) ^ 2 * ↑‖x‖ ^ 2) / (e + (A - p / s * p))) = …
    · unfold G; congr 2; /-> ⊢ -((f + (B - q / s * q)) * ↑‖x‖ ^ 2) + … = -… * ↑‖x‖ ^ 2 -/ ring
  simp only [e1, e2, integral_const_mul, int_G h3, J3, J2]; /-> ⊢ ↑pi32 * pw s * (↑pi32 * pw (e + (A - p / s * p)) * (↑pi32 * pw (f + (B - q / s * q - (C - p / s * q) * (C - p / s * q) / (e + (A - p / s * p)))))) = ↑pi32 ^ 3 * (pw s * (pw (e + (A - p / s * p)) * pw (f + (B - q / s * q - (C - p / s * q) * (C - p / s * q) / (e + (A - p / s * p)))))) -/ ring

variable {a b c d e f : ℂ}

lemma pd_opp (ha : 0 < a.re) (hb : 0 < b.re) (hc : 0 < c.re) (hd : 0 < d.re) :
    PD3 (a + b + c + d) (a + c) (-(c + d)) (a + c) (c + d) (-c) := by
  refine pd3_of (by simp; linarith) fun u v w => re_eq (re_add (re_add (energy ha (u + w)) (energy hb w))
    (re_add (energy hc (v - u - w)) (energy hd (v - w)))) ?_
  --> u v w : ℂ  ⊢ (long)
  simp only [map_add, map_sub]; ring

lemma pd_adj (ha : 0 < a.re) (hb : 0 < b.re) (hc : 0 < c.re) (hd : 0 < d.re) :
    PD3 (a + c + d) (-d) (-c) (b + d) (b + c) (-b) := by
  refine pd3_of (by simp; linarith) fun u v w => re_eq (re_add (re_add (energy ha w) (energy hb (v - u)))
    (re_add (energy hc (v - w)) (energy hd (u - w)))) ?_
  --> u v w : ℂ  ⊢ (long)
  simp only [map_sub]; ring

lemma pd_tri (ha : 0 < a.re) : PD a a (a * a) :=
  pd_of fun u v => re_eq (energy ha (u + v)) (by simp only [map_add]; /-> ⊢ a * ((u + v) * ((starRingEnd ℂ) u + (starRingEnd ℂ) v)) = a * (u * (starRingEnd ℂ) u) + a * (v * (starRingEnd ℂ) v) + a * (u * (starRingEnd ℂ) v + v * (starRingEnd ℂ) u) -/ ring)

lemma K_opp (ha : 0 < a.re) (hb : 0 < b.re) (hc : 0 < c.re) (hd : 0 < d.re) (he : 0 < e.re) (hf : 0 < f.re) :
    K (G f) (G a) (G b) (G c) (G d) (G e) =
      (pi32 : ℂ) ^ 3 * J3 (a + b + c + d) (a + c) (-(c + d)) (a + c) (c + d) (-c) e f := by
  have m : MeasurePreserving (fun p : Conf => (p.1, p.2.1 + p.2.2, p.2.2)) :=
    (MeasurePreserving.id volume).prod (measurePreserving_add_prod volume volume)
  rw [K, mp_integral m (Function.LeftInverse.injective (g := fun p : Conf => (p.1, p.2.1 - p.2.2, p.2.2)) fun _ => by simp)]
  --> ⊢ ∫ (p : Conf), KI (G f) (G a) (G b) (G c) (G d) (G e) (p.1, p.2.1 + p.2.2, p.2.2) = …
  refine int3 (pd_opp ha hb hc hd) he hf (m.integrable_comp_of_integrable
    (KI_holder (good_G hf) (good_G ha) (good_G hb) (good_G hc) (good_G hd) (good_G he)).1) fun x y z => ?_
  --> x y z : Space
  --> ⊢ KI (G f) (G a) (G b) (G c) (G d) (G e) ((x, y, z).1, (x, y, z).2.1 + (x, y, z).2.2, (x, y, z).2.2) = Complex.exp (-((e + (a + c)) * ↑‖y‖ ^ 2 + (f + (c + d)) * ↑‖x‖ ^ 2 + 2 * -c * ↑(inner ℝ x y) + (a + b + c + d) * ↑‖z‖ ^ 2 + 2 * (a + c) * ↑(inner ℝ y z) + 2 * -(c + d) * ↑(inner ℝ x z)))
  simp only [KI, add_sub_cancel_right]
  --> ⊢ G f ‖x‖ * G a ‖y + z‖ * G b ‖z‖ * G c ‖x - (y + z)‖ * G d ‖x - z‖ * G e ‖y‖ = …
  simp only [G, ← Complex.exp_add, sub_sq', add_sq', inner_add_right]; congr 1; push_cast; /-> ⊢ -f * ↑‖x‖ ^ 2 + -a * (↑‖y‖ ^ 2 + 2 * ↑(inner ℝ y z) + ↑‖z‖ ^ 2) + -b * ↑‖z‖ ^ 2 + -c * (↑‖x‖ ^ 2 - 2 * (↑(inner ℝ x y) + ↑(inner ℝ x z)) + (↑‖y‖ ^ 2 + 2 * ↑(inner ℝ y z) + ↑‖z‖ ^ 2)) + -d * (↑‖x‖ ^ 2 - 2 * ↑(inner ℝ x z) + ↑‖z‖ ^ 2) + -e * ↑‖y‖ ^ 2 = -… -/ ring

lemma K_adj (ha : 0 < a.re) (hb : 0 < b.re) (hc : 0 < c.re) (hd : 0 < d.re) (he : 0 < e.re) (hf : 0 < f.re) :
    K (G f) (G e) (G a) (G b) (G c) (G d) =
      (pi32 : ℂ) ^ 3 * J3 (a + c + d) (-d) (-c) (b + d) (b + c) (-b) e f := by
  refine int3 (pd_adj ha hb hc hd) he hf
    (KI_holder (good_G hf) (good_G he) (good_G ha) (good_G hb) (good_G hc) (good_G hd)).1 fun x y z => ?_
  --> x y z : Space
  --> ⊢ KI (G f) (G e) (G a) (G b) (G c) (G d) (x, y, z) = Complex.exp (-((e + (b + d)) * ↑‖y‖ ^ 2 + (f + (b + c)) * ↑‖x‖ ^ 2 + 2 * -b * ↑(inner ℝ x y) + (a + c + d) * ↑‖z‖ ^ 2 + 2 * -d * ↑(inner ℝ y z) + 2 * -c * ↑(inner ℝ x z)))
  simp only [KI, G, ← Complex.exp_add, sub_sq']; congr 1; /-> ⊢ -f * ↑‖x‖ ^ 2 + -e * ↑‖y‖ ^ 2 + -a * ↑‖z‖ ^ 2 + -b * (↑‖x‖ ^ 2 - 2 * ↑(inner ℝ x y) + ↑‖y‖ ^ 2) + -c * (↑‖x‖ ^ 2 - 2 * ↑(inner ℝ x z) + ↑‖z‖ ^ 2) + -d * (↑‖y‖ ^ 2 - 2 * ↑(inner ℝ y z) + ↑‖z‖ ^ 2) = -… -/ ring

end V
end

/-! The complex arithmetic of `numerics.py`, and its sums of Gaussians. -/
noncomputable section
namespace V
open Numerics Finset ComplexConjugate

lemma f_mr (a b : ℂ) : mr a.re a.im b.re b.im = (a * b).re := rfl
lemma f_mi (a b : ℂ) : mi a.re a.im b.re b.im = (a * b).im := rfl
lemma f_dr (a b : ℂ) : dr a.re a.im b.re b.im = (a / b).re := by
  rw [dr, Complex.div_re, Complex.normSq_apply, add_div]
lemma f_di (a b : ℂ) : di a.re a.im b.re b.im = (a / b).im := by
  rw [di, Complex.div_im, Complex.normSq_apply, sub_div]
lemma f_abs (a : ℂ) : cabs a.re a.im = ‖a‖ := by rw [cabs, ← norm_mul_self, Real.sqrt_mul_self (norm_nonneg _)]
lemma f_pre (z : ℂ) : pre z.re z.im ‖z‖ (pk z.re ‖z‖) = (pw z).re := rfl
lemma f_pim (z : ℂ) : pim z.re z.im ‖z‖ (pk z.re ‖z‖) = (pw z).im := rfl
lemma f_rpw (w x : ℂ) : rpw w.re w.im x.re x.im = (w * pw x).re := by simp only [rpw, f_abs, f_pre, f_pim, f_mr]
lemma f_ipw (w x : ℂ) : ipw w.re w.im x.re x.im = (w * pw x).im := by simp only [ipw, f_abs, f_pre, f_pim, f_mi]
lemma f_cpw (n : ℕ) (x y : ℂ) : cpw n x.re x.im y.re y.im = (y * x ^ n).re := by
  induction n using Nat.strong_induction_on generalizing x y with | _ n ih =>
  --> ih : ∀ m < n, ∀ (x y : ℂ), cpw m x.re x.im y.re y.im = (y * x ^ m).re
  rw [cpw]; simp only [f_mr, f_mi]
  --> ⊢ (if n = 0 then y.re else if n = 1 then (y * x).re else if n % 2 = 0 then cpw (n / 2) (x * x).re (x * x).im y.re y.im else cpw (n / 2) (x * x).re (x * x).im (y * x).re (y * x).im) = (y * x ^ n).re
  split_ifs with h0 h1 h2
  --> h0 : n = 0  ⊢ y.re = (y * x ^ n).re
  · simp [h0]
  --> h0 : ¬n = 0;  h1 : n = 1  ⊢ (y * x).re = (y * x ^ n).re
  · simp [h1]
  --> h0 : ¬n = 0;  h1 : ¬n = 1;  h2 : n % 2 = 0
  --> ⊢ cpw (n / 2) (x * x).re (x * x).im y.re y.im = (y * x ^ n).re
  · rw [ih _ (by omega), ← sq, ← pow_mul, show 2 * (n / 2) = n by omega]
  --> h0 : ¬n = 0;  h1 : ¬n = 1;  h2 : ¬n % 2 = 0
  --> ⊢ cpw (n / 2) (x * x).re (x * x).im (y * x).re (y * x).im = (y * x ^ n).re
  · rw [ih _ (by omega), ← sq, ← pow_mul, mul_assoc, ← pow_succ', show 2 * (n / 2) + 1 = n by omega]
lemma f_spw (n : ℕ) (x y : ℂ) : spw n x.re x.im y.re y.im = (y * x ^ n).im := by
  refine (f_cpw n x ⟨y.im, -y.re⟩).trans ?_
  --> ⊢ ({ re := y.im, im := -y.re } * x ^ n).re = (y * x ^ n).im
  simp only [Complex.mul_re, Complex.mul_im]; /-> ⊢ y.im * (x ^ n).re - -y.re * (x ^ n).im = y.re * (x ^ n).im + y.im * (x ^ n).re -/ ring
lemma f_cp1 (n : ℕ) (x : ℂ) : cp1 n x.re x.im = (x ^ n).re := by simpa [cp1] using f_cpw n x 1
lemma f_sp1 (n : ℕ) (x : ℂ) : sp1 n x.re x.im = (x ^ n).im := by simpa [sp1] using f_spw n x 1

def ex (t i : ℕ) : ℂ := ⟨ex_r t i, ex_i t i⟩
def co (t i : ℕ) : ℂ := ⟨co_r t i, co_i t i⟩
lemma f_exr (t i) : ex_r t i = (ex t i).re := by rfl
lemma f_exi (t i) : ex_i t i = (ex t i).im := by rfl
lemma f_cor (t i) : co_r t i = (co t i).re := by rfl
lemma f_coi (t i) : co_i t i = (co t i).im := by rfl

/-- Rewrites arithmetic on real and imaginary parts as complex arithmetic. -/
macro "cfold" "[" ts:Lean.Parser.Tactic.simpLemma,* "]" : tactic =>
  `(tactic| simp only [$ts,*, f_mr, f_mi, f_dr, f_di, f_abs, f_pre, f_pim, f_rpw, f_ipw, f_cpw, f_spw, f_cp1, f_sp1,
    f_exr, f_exi, f_cor, f_coi, ← Complex.add_re, ← Complex.add_im, ← Complex.sub_re, ← Complex.sub_im,
    ← Complex.neg_re, ← Complex.neg_im, ← Complex.re_sum, ← Complex.im_sum])

def gs (t : ℕ) : ℝ → ℂ := fun r => ∑ i ∈ range (size t), co t i * G (ex t i) r
def gr (t : ℕ) (r : ℝ) : ℝ := (gs t r).re
def Phi (t : ℕ) (z : ℂ) : ℂ := ∑ e ∈ range (size t), co t e * pw (ex t e + z)

lemma f_direct (t : ℕ) (z w : ℂ) : direct t z.re z.im w.re w.im = (w * Phi t z).re := by
  cfold [direct, Phi, mul_sum, mul_assoc]

structure Valid (t : ℕ) : Prop where
  pos : ∀ i ∈ range (size t), 0 < (ex t i).re
  mem : ∀ i ∈ range (size t), mate t i ∈ range (size t)
  inv : ∀ i ∈ range (size t), mate t (mate t i) = i
  ex : ∀ i ∈ range (size t), ex t (mate t i) = conj (ex t i)
  co : ∀ i ∈ range (size t), co t (mate t i) = conj (co t i)

lemma valid (F : Facts) (t : ℕ) (ht : t < 15 := by omega) : Valid t := by
  have H := fun i hi => F.1 t ht i (mem_range.1 hi)
  --> H : ∀ i ∈ range (size t), 0 < ex_r t i ∧ mate t i < size t ∧ mate t (mate t i) = i ∧ ex_r t (mate t i) = ex_r t i ∧ ex_i t (mate t i) = -ex_i t i ∧ co_r t (mate t i) = co_r t i ∧ co_i t (mate t i) = -co_i t i
  exact ⟨fun i hi => (H i hi).1, fun i hi => mem_range.2 (H i hi).2.1, fun i hi => (H i hi).2.2.1,
    fun i hi => Complex.ext (H i hi).2.2.2.1 (H i hi).2.2.2.2.1,
    fun i hi => Complex.ext (H i hi).2.2.2.2.2.1 (H i hi).2.2.2.2.2.2⟩

variable {t : ℕ}

lemma Valid.sum (h : Valid t) {f g : ℕ → ℂ} (e : ∀ i ∈ range (size t), f i = g (mate t i)) :
    ∑ i ∈ range (size t), f i = ∑ i ∈ range (size t), g i :=
  sum_nbij' (mate t) (mate t) h.mem h.mem h.inv h.inv e

lemma Valid.real (h : Valid t) (r : ℝ) : (gr t r : ℂ) = gs t r := by
  rw [gr, ← Complex.conj_eq_iff_re, gs, map_sum]
  --> ⊢ ∑ x ∈ range (size t), (starRingEnd ℂ) (V.co t x * G (V.ex t x) r) = ∑ i ∈ range (size t), V.co t i * G (V.ex t i) r
  exact h.sum fun i hi => by simp [h.ex i hi, h.co i hi, G, ← Complex.exp_conj]

lemma Valid.goodG (h : Valid t) : ∀ i ∈ range (size t), Good (G (V.ex t i)) := fun i hi => good_G (h.pos i hi)
lemma Valid.good (h : Valid t) : Good (gs t) := good_sum _ h.goodG

lemma Good.int {u v : ℝ → ℂ} (hu : Good u) (hv : Good v) : Integrable fun x : Space => u ‖x‖ * v ‖x‖ :=
  MemLp.integrable_mul hu hv

lemma Valid.int_mul (h : Valid t) {u : ℝ → ℂ} (hu : Good u) :
    ∫ x : Space, gs t ‖x‖ * u ‖x‖ = ∑ i ∈ range (size t), V.co t i * ∫ x : Space, u ‖x‖ * G (V.ex t i) ‖x‖ :=
  integral_comb (fun i hi => hu.int (h.goodG i hi)) fun p => by
    --> ⊢ gs t ‖p‖ * u ‖p‖ = ∑ i ∈ range (size t), V.co t i * (u ‖p‖ * G (V.ex t i) ‖p‖)
    simp only [gs, sum_mul]; /-> ⊢ ∑ i ∈ range (size t), V.co t i * G (V.ex t i) ‖p‖ * u ‖p‖ = … -/ exact sum_congr rfl fun _ _ => by ring

lemma Valid.int_G (h : Valid t) {z : ℂ} (hz : 0 < z.re) : ∫ x : Space, gs t ‖x‖ * G z ‖x‖ = pi32 * Phi t z := by
  rw [h.int_mul (good_G hz), Phi, mul_sum]
  --> ⊢ ∑ i ∈ range (size t), V.co t i * ∫ (x : Space), G z ‖x‖ * G (V.ex t i) ‖x‖ = ∑ i ∈ range (size t), ↑pi32 * (V.co t i * pw (V.ex t i + z))
  refine sum_congr rfl fun i hi => ?_
  --> i : ℕ;  hi : i ∈ range (size t)
  --> ⊢ V.co t i * ∫ (x : Space), G z ‖x‖ * G (V.ex t i) ‖x‖ = ↑pi32 * (V.co t i * pw (V.ex t i + z))
  simp only [G_mul, add_comm z, V.int_G (add_pos' (h.pos i hi) hz.le)]; /-> ⊢ V.co t i * (↑pi32 * pw (V.ex t i + z)) = ↑pi32 * (V.co t i * pw (V.ex t i + z)) -/ ring

lemma nrm_eq (t : ℕ) : nrm t = √(pi32 * (∑ i ∈ range (size t), co t i * Phi t (ex t i)).re) := by
  cfold [nrm, f_direct]

lemma Valid.n2 (h : Valid t) : N2 (gs t) = nrm t := by
  have : ((∫ x : Space, ‖gs t ‖x‖‖ ^ 2 : ℝ) : ℂ) = ∫ x : Space, gs t ‖x‖ * gs t ‖x‖ := by
    rw [← integral_complex_ofReal]; congr 1; ext x; rw [← h.real, Complex.norm_real, Real.norm_eq_abs, sq_abs]
    --> x : Space  ⊢ ↑(gr t ‖x‖ ^ 2) = ↑(gr t ‖x‖) * ↑(gr t ‖x‖)
    push_cast; /-> ⊢ ↑(gr t ‖x‖) ^ 2 = ↑(gr t ‖x‖) * ↑(gr t ‖x‖) -/ ring
  rw [h.int_mul h.good, sum_congr rfl fun i hi => by rw [h.int_G (h.pos i hi), mul_left_comm], ← mul_sum] at this
  --> this : ↑(∫ (x : Space), ‖gs t ‖x‖‖ ^ 2) = ↑pi32 * ∑ i ∈ range (size t), V.co t i * Phi t (V.ex t i)
  rw [nrm_eq, ← Complex.re_ofReal_mul, ← this]; /-> ⊢ N2 (gs t) = √(↑(∫ (x : Space), ‖gs t ‖x‖‖ ^ 2)).re -/ rfl

lemma Valid.bd (h : Valid t) : Bd (gs t) (nrm t) := ⟨h.good, h.n2.le⟩

lemma comb (F : Facts) (j : ℕ) (hj : j < 8) : gs (dest j) = fun r => wa j * gs (Numerics.first j) r + wb j * gs (other j) r := by
  obtain ⟨h1, h2, h3⟩ := F.2.1 j hj
  --> h1 : size (dest j) = size (first j) + size (other j)
  --> h2 : ∀ i < size (first j), ex_r (dest j) i = ex_r (first j) i ∧ ex_i (dest j) i = ex_i (first j) i ∧ co_r (dest j) i = wa j * co_r (first j) i ∧ co_i (dest j) i = wa j * co_i (first j) i
  --> h3 : ∀ i < size (other j), ex_r (dest j) (size (first j) + i) = ex_r (other j) i ∧ ex_i (dest j) (size (first j) + i) = ex_i (other j) i ∧ co_r (dest j) (size (first j) + i) = wb j * co_r (other j) i ∧ co_i (dest j) (size (first j) + i) = wb j * co_i (other j) i
  ext r
  --> r : ℝ  ⊢ gs (dest j) r = ↑(wa j) * gs (first j) r + ↑(wb j) * gs (other j) r
  simp only [gs, h1, sum_range_add, mul_sum, ← mul_assoc]
  --> ⊢ ∑ x ∈ range (size (first j)), co (dest j) x * G (ex (dest j) x) r + ∑ x ∈ range (size (other j)), co (dest j) (size (first j) + x) * G (ex (dest j) (size (first j) + x)) r = ∑ x ∈ range (size (first j)), ↑(wa j) * co (first j) x * G (ex (first j) x) r + ∑ x ∈ range (size (other j)), ↑(wb j) * co (other j) x * G (ex (other j) x) r
  congr 1 <;> refine sum_congr rfl fun i hi => ?_
  --> i : ℕ;  hi : i ∈ range (size (first j))
  --> ⊢ co (dest j) i * G (ex (dest j) i) r = ↑(wa j) * co (first j) i * G (ex (first j) i) r
  · obtain ⟨a, b, c, d⟩ := h2 i (mem_range.1 hi)
    --> a : ex_r (dest j) i = ex_r (first j) i;  b : ex_i (dest j) i = ex_i (first j) i
    --> c : co_r (dest j) i = wa j * co_r (first j) i;  d : co_i (dest j) i = wa j * co_i (first j) i
    simp only [ex, co, a, b, c, d, Complex.ofReal_mul']
  --> i : ℕ;  hi : i ∈ range (size (other j))
  --> ⊢ co (dest j) (size (first j) + i) * G (ex (dest j) (size (first j) + i)) r = ↑(wb j) * co (other j) i * G (ex (other j) i) r
  · obtain ⟨a, b, c, d⟩ := h3 i (mem_range.1 hi)
    --> a : ex_r (dest j) (size (first j) + i) = ex_r (other j) i
    --> b : ex_i (dest j) (size (first j) + i) = ex_i (other j) i
    --> c : co_r (dest j) (size (first j) + i) = wb j * co_r (other j) i
    --> d : co_i (dest j) (size (first j) + i) = wb j * co_i (other j) i
    simp only [ex, co, a, b, c, d, Complex.ofReal_mul']

def wt (t : ℕ) (z : ℂ) (e : ℕ) : ℂ := co t e * pw ((ex t e + z) / (z + conj z))
def pt (t : ℕ) (z : ℂ) (e : ℕ) : ℂ := mob z (ex t e)
/-- The Laguerre coefficients of a sum of Gaussians. -/
abbrev lag (t : ℕ) (z : ℂ) : ℕ → ℂ := moment (range (size t)) (wt t z) (pt t z)

lemma one_le_coef (k : ℕ) : 1 ≤ coef 0 k := by
  induction k with
  --> ⊢ 1 ≤ coef 0 0
  | zero => rw [coef_zero]
  | succ k ih =>
    --> ih : 1 ≤ coef 0 k  ⊢ 1 ≤ coef 0 (k + 1)
    rw [coef_succ]; apply one_le_mul_of_one_le_of_one_le ih
    --> ⊢ 1 ≤ (↑0 + ↑k + 3 / 2) / (↑k + 1)
    rw [one_le_div (by positivity)]; push_cast; /-> ⊢ ↑k + 1 ≤ 0 + ↑k + 3 / 2 -/ linarith

/-- Bessel's inequality. -/
lemma Valid.bessel (h : Valid t) {z : ℂ} (hz : 0 < z.re) (k : ℕ) : ‖lag t z k‖ ≤ bessel t z.re := by
  have z2 := add_conj_pos hz.le hz
  --> z2 : 0 < (z + (starRingEnd ℂ) z).re
  have S : HasSum (fun k => pw (z + conj z) * ((coef 0 k : ℂ) * (conj (lag t z k) * lag t z k)))
      (∑ i ∈ range (size t), V.co t i * Phi t (V.ex t i)) := by
    rw [← h.sum (f := fun i => conj (V.co t i) * Phi t (conj (V.ex t i))) fun i hi => by rw [h.ex i hi, h.co i hi]]
    --> ⊢ HasSum … (∑ i ∈ range (size t), (starRingEnd ℂ) (V.co t i) * Phi t ((starRingEnd ℂ) (V.ex t i)))
    simp only [lag, moment, map_sum, sum_mul_sum]
    --> ⊢ HasSum (fun k => pw (z + (starRingEnd ℂ) z) * (↑(coef 0 k) * ∑ i ∈ range (size t), ∑ j ∈ range (size t), (starRingEnd ℂ) (wt t z i * pt t z i ^ k) * (wt t z j * pt t z j ^ k))) …
    simp only [Phi, mul_sum]
    --> ⊢ HasSum (fun k => ∑ x ∈ range (size t), ∑ i ∈ range (size t), pw (z + (starRingEnd ℂ) z) * (↑(coef 0 k) * ((starRingEnd ℂ) (wt t z x * pt t z x ^ k) * (wt t z i * pt t z i ^ k)))) (∑ i ∈ range (size t), ∑ i_1 ∈ range (size t), (starRingEnd ℂ) (V.co t i) * (V.co t i_1 * pw (V.ex t i_1 + (starRingEnd ℂ) (V.ex t i))))
    refine hasSum_sum fun i hi => hasSum_sum fun e he => ?_
    --> i : ℕ;  hi : i ∈ range (size t);  e : ℕ;  he : e ∈ range (size t)
    --> ⊢ HasSum (fun k => pw (z + (starRingEnd ℂ) z) * (↑(coef 0 k) * ((starRingEnd ℂ) (wt t z i * pt t z i ^ k) * (wt t z e * pt t z e ^ k)))) ((starRingEnd ℂ) (V.co t i) * (V.co t e * pw (V.ex t e + (starRingEnd ℂ) (V.ex t i))))
    have pe := h.pos e he
    --> pe : 0 < (V.ex t e).re
    have pi := h.pos i hi
    --> pi : 0 < (V.ex t i).re
    have l : ‖mob z (V.ex t e) * conj (mob z (V.ex t i))‖ < 1 :=
      mul_lt1 (mob_lt hz pe) (by simpa using (mob_lt hz pi).le)
    have P := pw_three (a := V.ex t e + conj (V.ex t i)) (c := conj ((V.ex t i + z) / (z + conj z)))
      (d := (z + conj z) * (1 - mob z (V.ex t e) * conj (mob z (V.ex t i))))
      (add_conj_pos pe.le pi) (scaled_pos hz (add_pos' pe hz.le))
      (by rw [Complex.conj_re]; /-> ⊢ 0 < ((V.ex t i + z) / (z + (starRingEnd ℂ) z)).re -/ exact scaled_pos hz (add_pos' pi hz.le))
      (by rw [Complex.add_conj, Complex.re_ofReal_mul]; have := one_sub_pos l; positivity) (by
        --> ⊢ V.ex t e + (starRingEnd ℂ) (V.ex t i) = (V.ex t e + z) / (z + (starRingEnd ℂ) z) * ((starRingEnd ℂ) ((V.ex t i + z) / (z + (starRingEnd ℂ) z)) * ((z + (starRingEnd ℂ) z) * (1 - mob z (V.ex t e) * (starRingEnd ℂ) (mob z (V.ex t i)))))
        have := ne0 z2
        --> this : z + (starRingEnd ℂ) z ≠ 0
        have := ne0 (add_pos' pe hz.le)
        --> this : V.ex t e + z ≠ 0
        have : conj (V.ex t i) + conj z ≠ 0 := ne0 (by simp; /-> ⊢ 0 < (V.ex t i).re + z.re -/ linarith)
        simp only [mob, map_div₀, map_add, map_sub, Complex.conj_conj, add_comm (conj z) z]; field_simp; /-> ⊢ (V.ex t e + (starRingEnd ℂ) (V.ex t i)) * (z + (starRingEnd ℂ) z) = (V.ex t e + z) * ((starRingEnd ℂ) (V.ex t i) + (starRingEnd ℂ) z) - (V.ex t e - (starRingEnd ℂ) z) * ((starRingEnd ℂ) (V.ex t i) - z) -/ ring)
    --> P : pw (V.ex t e + (starRingEnd ℂ) (V.ex t i)) = pw ((V.ex t e + z) / (z + (starRingEnd ℂ) z)) * (pw ((starRingEnd ℂ) ((V.ex t i + z) / (z + (starRingEnd ℂ) z))) * pw ((z + (starRingEnd ℂ) z) * (1 - mob z (V.ex t e) * (starRingEnd ℂ) (mob z (V.ex t i)))))
    have K := (hasSum_coef 0 l).mul_left (pw (z + conj z) * conj (wt t z i) * wt t z e)
    --> K : HasSum (fun i_1 => pw (z + (starRingEnd ℂ) z) * (starRingEnd ℂ) (wt t z i) * wt t z e * (↑(coef 0 i_1) * (mob z (V.ex t e) * (starRingEnd ℂ) (mob z (V.ex t i))) ^ i_1)) (pw (z + (starRingEnd ℂ) z) * (starRingEnd ℂ) (wt t z i) * wt t z e * (pw (1 - mob z (V.ex t e) * (starRingEnd ℂ) (mob z (V.ex t i))) / (1 - mob z (V.ex t e) * (starRingEnd ℂ) (mob z (V.ex t i))) ^ 0))
    rw [P, pw_mul z2 (one_sub_pos l), pw_conj]
    --> ⊢ HasSum … ((starRingEnd ℂ) (V.co t i) * (V.co t e * (pw ((V.ex t e + z) / (z + (starRingEnd ℂ) z)) * ((starRingEnd ℂ) (pw ((V.ex t i + z) / (z + (starRingEnd ℂ) z))) * (pw (z + (starRingEnd ℂ) z) * pw (1 - mob z (V.ex t e) * (starRingEnd ℂ) (mob z (V.ex t i))))))))
    convert! K using 1
    --> ⊢ … = fun i_1 => pw (z + (starRingEnd ℂ) z) * (starRingEnd ℂ) (wt t z i) * wt t z e * (↑(coef 0 i_1) * (mob z (V.ex t e) * (starRingEnd ℂ) (mob z (V.ex t i))) ^ i_1)
    · ext k; simp only [pt, map_mul, map_pow]; /-> ⊢ pw (z + (starRingEnd ℂ) z) * (↑(coef 0 k) * ((starRingEnd ℂ) (wt t z i) * (starRingEnd ℂ) (mob z (V.ex t i)) ^ k * (wt t z e * mob z (V.ex t e) ^ k))) = … * (↑(coef 0 k) * … ^ k) -/ ring
    --> ⊢ (starRingEnd ℂ) (V.co t i) * … = pw (z + (starRingEnd ℂ) z) * (starRingEnd ℂ) (wt t z i) * wt t z e * (pw (1 - mob z (V.ex t e) * (starRingEnd ℂ) (mob z (V.ex t i))) / (1 - mob z (V.ex t e) * (starRingEnd ℂ) (mob z (V.ex t i))) ^ 0)
    · simp only [wt, map_mul]; /-> ⊢ … = pw (z + (starRingEnd ℂ) z) * ((starRingEnd ℂ) (V.co t i) * (starRingEnd ℂ) (pw ((V.ex t i + z) / (z + (starRingEnd ℂ) z)))) * (V.co t e * pw ((V.ex t e + z) / (z + (starRingEnd ℂ) z))) * … -/ ring
  have S2 := Complex.hasSum_re S
  --> S2 : HasSum (fun x => (pw (z + (starRingEnd ℂ) z) * (↑(coef 0 x) * ((starRingEnd ℂ) (lag t z x) * lag t z x))).re) (∑ i ∈ range (size t), V.co t i * Phi t (V.ex t i)).re
  simp only [Complex.add_conj, pw_real (by positivity : 0 < 2 * z.re), Complex.conj_mul', ← Complex.ofReal_pow,
    ← Complex.ofReal_mul, Complex.ofReal_re] at S2
  --> S2 : HasSum (fun x => (2 * z.re * √(2 * z.re))⁻¹ * (coef 0 x * ‖lag t z x‖ ^ 2)) …
  have S3 := le_hasSum S2 k fun j _ => by have := coef_pos 0 j; /-> j : ℕ;  x✝ : j ≠ k;  this : 0 < coef 0 j  ⊢ 0 ≤ (2 * z.re * √(2 * z.re))⁻¹ * (coef 0 j * ‖lag t z j‖ ^ 2) -/ positivity
  --> S3 : (2 * z.re * √(2 * z.re))⁻¹ * (coef 0 k * ‖lag t z k‖ ^ 2) ≤ (∑ i ∈ range (size t), V.co t i * Phi t (V.ex t i)).re
  grw [← one_le_coef k] at S3
  --> S3 : (2 * z.re * √(2 * z.re))⁻¹ * (1 * ‖lag t z k‖ ^ 2) ≤ (∑ i ∈ range (size t), V.co t i * Phi t (V.ex t i)).re
  have p := pi32_pos
  --> p : 0 < pi32
  rw [Numerics.bessel, nrm_eq, ← Real.sqrt_mul' _ (by positivity)]
  --> ⊢ ‖lag t z k‖ ≤ √(pi32 * (∑ i ∈ range (size t), V.co t i * Phi t (V.ex t i)).re * (2 * z.re * √(2 * z.re) / pi32))
  apply Real.le_sqrt_of_sq_le
  --> ⊢ ‖lag t z k‖ ^ 2 ≤ … * (2 * z.re * √(2 * z.re) / pi32)
  grw [← S3]
  --> ⊢ ‖lag t z k‖ ^ 2 ≤ pi32 * ((2 * z.re * √(2 * z.re))⁻¹ * (1 * ‖lag t z k‖ ^ 2)) * (2 * z.re * √(2 * z.re) / pi32)
  apply le_of_eq; /-> ⊢ ‖lag t z k‖ ^ 2 = … -/ field_simp

end V
end

/-! Sums 0 and 7 are close to Mayer's function. -/
noncomputable section
namespace V
open Numerics Finset ComplexConjugate Metric

lemma newton {φ : ℂ → ℂ} {x0 ρ L M y : ℝ} {m : ℕ} {x : ℕ → ℝ} {D : ℕ → ℕ → ℝ} (hL : L < ρ)
    (hφ : DifferentiableOn ℂ φ (closedBall (x0 : ℂ) ρ)) (hM : ∀ z ∈ closedBall (x0 : ℂ) ρ, ‖φ z‖ ≤ M)
    (hx : ∀ j < m, x0 ≤ x j ∧ x j ≤ x0 + L) (hi : ∀ j < m, ∀ k < j, x j ≠ x k) (h0 : ∀ j, φ (x j) = D 0 j)
    (hD : ∀ k j, k < j → D (k + 1) j = (D k j - D k k) / (x j - x k)) (y0 : x0 ≤ y) (y1 : y ≤ x0 + L) :
    ‖φ y‖ ≤ ∑ k ∈ range m, |D k k| * L ^ k + M * (2 / (ρ - L)) ^ m * L ^ m := by
  have L0 : 0 ≤ L := by linarith
  have r0 : ρ ≠ 0 := by linarith
  have dist' : ∀ a b : ℝ, x0 ≤ a → a ≤ x0 + L → x0 ≤ b → b ≤ x0 + L → ‖(a : ℂ) - b‖ ≤ L := fun a b _ _ _ _ => by
    --> a b : ℝ;  x✝³ : x0 ≤ a;  x✝² : a ≤ x0 + L;  x✝¹ : x0 ≤ b;  x✝ : b ≤ x0 + L  ⊢ ‖↑a - ↑b‖ ≤ L
    norm_cast; rw [Real.norm_eq_abs, abs_le]; /-> ⊢ -L ≤ a - b ∧ a - b ≤ L -/ constructor <;> linarith
  have H : ∀ k ≤ m, ∃ ψ : ℂ → ℂ, DifferentiableOn ℂ ψ (closedBall (x0 : ℂ) ρ) ∧
      (∀ z ∈ closedBall (x0 : ℂ) ρ, ‖ψ z‖ ≤ M * (2 / (ρ - L)) ^ k) ∧ (∀ j < m, k ≤ j → ψ (x j) = D k j) ∧
      ‖φ y‖ ≤ ∑ i ∈ range k, |D i i| * L ^ i + ‖ψ y‖ * L ^ k := by
    intro k
    --> k : ℕ
    --> ⊢ k ≤ m → ∃ ψ, DifferentiableOn ℂ ψ (closedBall (↑x0) ρ) ∧ (∀ z ∈ closedBall (↑x0) ρ, ‖ψ z‖ ≤ M * (2 / (ρ - L)) ^ k) ∧ (∀ j < m, k ≤ j → ψ ↑(x j) = ↑(D k j)) ∧ ‖φ ↑y‖ ≤ ∑ i ∈ range k, |D i i| * L ^ i + ‖ψ ↑y‖ * L ^ k
    induction k with
    --> ⊢ 0 ≤ m → ∃ ψ, … ∧ (∀ z ∈ closedBall (↑x0) ρ, ‖ψ z‖ ≤ M * (2 / (ρ - L)) ^ 0) ∧ (∀ j < m, 0 ≤ j → ψ ↑(x j) = ↑(D 0 j)) ∧ ‖φ ↑y‖ ≤ ∑ i ∈ range 0, |D i i| * L ^ i + ‖ψ ↑y‖ * L ^ 0
    | zero => exact fun _ => ⟨φ, hφ, by simpa using hM, fun j _ _ => h0 j, by simp⟩
    | succ k ih =>
      --> ih : k ≤ m → ∃ ψ, DifferentiableOn ℂ ψ (closedBall (↑x0) ρ) ∧ (∀ z ∈ closedBall (↑x0) ρ, ‖ψ z‖ ≤ M * (2 / (ρ - L)) ^ k) ∧ (∀ j < m, k ≤ j → ψ ↑(x j) = ↑(D k j)) ∧ ‖φ ↑y‖ ≤ ∑ i ∈ range k, |D i i| * L ^ i + ‖ψ ↑y‖ * L ^ k
      --> ⊢ k + 1 ≤ m → ∃ ψ, … ∧ (∀ z ∈ closedBall (↑x0) ρ, ‖ψ z‖ ≤ M * (2 / (ρ - L)) ^ (k + 1)) ∧ (∀ j < m, k + 1 ≤ j → ψ ↑(x j) = ↑(D (k + 1) j)) ∧ ‖φ ↑y‖ ≤ ∑ i ∈ range (k + 1), |D i i| * L ^ i + ‖ψ ↑y‖ * L ^ (k + 1)
      intro hk
      --> hk : k + 1 ≤ m
      obtain ⟨ψ, p1, p2, p3, p4⟩ := ih (by omega)
      --> ψ : ℂ → ℂ;  p1 : DifferentiableOn ℂ ψ (closedBall (↑x0) ρ)
      --> p2 : ∀ z ∈ closedBall (↑x0) ρ, ‖ψ z‖ ≤ M * (2 / (ρ - L)) ^ k
      --> p3 : ∀ j < m, k ≤ j → ψ ↑(x j) = ↑(D k j)
      --> p4 : ‖φ ↑y‖ ≤ ∑ i ∈ range k, |D i i| * L ^ i + ‖ψ ↑y‖ * L ^ k
      have xk := hx k hk
      --> xk : x0 ≤ x k ∧ x k ≤ x0 + L
      have d1 := dist' _ x0 xk.1 xk.2 le_rfl (by linarith)
      --> d1 : ‖↑(x k) - ↑x0‖ ≤ L
      have inb : (x k : ℂ) ∈ ball (x0 : ℂ) ρ := by rw [mem_ball_iff_norm]; /-> ⊢ ‖↑(x k) - ↑x0‖ < ρ -/ linarith
      have df := (Complex.differentiableOn_dslope (closedBall_mem_nhds_of_mem inb)).2 p1
      --> df : DifferentiableOn ℂ (dslope ψ ↑(x k)) (closedBall (↑x0) ρ)
      refine ⟨_, df, fun z hz => ?_, fun j hm hj => ?_, ?_⟩
      --> z : ℂ;  hz : z ∈ closedBall (↑x0) ρ  ⊢ ‖dslope ψ (↑(x k)) z‖ ≤ M * (2 / (ρ - L)) ^ (k + 1)
      · refine Complex.norm_le_of_forall_mem_frontier_norm_le isBounded_ball (df.diffContOnCl_ball subset_rfl)
          (fun w hw => ?_) (by rwa [closure_ball _ r0])
        --> w : ℂ;  hw : w ∈ frontier (ball (↑x0) ρ)  ⊢ ‖dslope ψ (↑(x k)) w‖ ≤ M * (2 / (ρ - L)) ^ (k + 1)
        rw [frontier_ball _ r0] at hw
        --> hw : w ∈ sphere (↑x0) ρ
        have d2 : ρ - L ≤ ‖w - x k‖ := by
          have := norm_sub_le_norm_sub_add_norm_sub w (x k) x0
          --> this : ‖w - ↑x0‖ ≤ ‖w - ↑(x k)‖ + ‖↑(x k) - ↑x0‖
          rw [mem_sphere_iff_norm] at hw; /-> hw : ‖w - ↑x0‖ = ρ -/ linarith
        have b := norm_sub_le_of_le (p2 w (sphere_subset_closedBall hw)) (p2 _ (ball_subset_closedBall inb))
        --> b : ‖ψ w - ψ ↑(x k)‖ ≤ M * (2 / (ρ - L)) ^ k + M * (2 / (ρ - L)) ^ k
        rw [dslope_of_ne _ (by rintro rfl; simp at d2; linarith), slope_def_field, norm_div]
        --> ⊢ ‖ψ w - ψ ↑(x k)‖ / ‖w - ↑(x k)‖ ≤ M * (2 / (ρ - L)) ^ (k + 1)
        exact (div_le_div₀ ((norm_nonneg _).trans b) b (by linarith) d2).trans_eq (by ring)
      --> j : ℕ;  hm : j < m;  hj : k + 1 ≤ j  ⊢ dslope ψ ↑(x k) ↑(x j) = ↑(D (k + 1) j)
      · rw [dslope_of_ne _ (by exact_mod_cast hi j hm k hj), slope_def_field, p3 j hm (by omega), p3 k hk le_rfl, hD k j hj]
        --> ⊢ (↑(D k j) - ↑(D k k)) / (↑(x j) - ↑(x k)) = ↑((D k j - D k k) / (x j - x k))
        push_cast; /-> ⊢ (↑(D k j) - ↑(D k k)) / (↑(x j) - ↑(x k)) = (↑(D k j) - ↑(D k k)) / (↑(x j) - ↑(x k)) -/ rfl
      --> ⊢ ‖φ ↑y‖ ≤ ∑ i ∈ range (k + 1), |D i i| * L ^ i + ‖dslope ψ ↑(x k) ↑y‖ * L ^ (k + 1)
      · have e := sub_smul_dslope ψ (x k) y
        --> e : (↑y - ↑(x k)) • dslope ψ ↑(x k) ↑y = ψ ↑y - ψ ↑(x k)
        have : ‖ψ y‖ ≤ |D k k| + L * ‖dslope ψ (x k) y‖ := by
          rw [← add_sub_cancel (ψ (x k)) (ψ y), ← e, p3 k hk le_rfl]
          --> ⊢ ‖↑(D k k) + (↑y - ↑(x k)) • dslope ψ ↑(x k) ↑y‖ ≤ |D k k| + L * ‖dslope ψ ↑(x k) ↑y‖
          exact norm_add_le_of_le (by simp) (norm_mul_le_of_le (dist' _ _ y0 y1 xk.1 xk.2) le_rfl)
        grw [p4, this, sum_range_succ]; apply le_of_eq; /-> ⊢ ∑ i ∈ range k, |D i i| * L ^ i + (|D k k| + L * ‖dslope ψ ↑(x k) ↑y‖) * L ^ k = ∑ x ∈ range k, |D x x| * L ^ x + |D k k| * L ^ k + ‖dslope ψ ↑(x k) ↑y‖ * L ^ (k + 1) -/ ring
  obtain ⟨ψ, -, p2, -, p4⟩ := H m le_rfl
  --> ψ : ℂ → ℂ;  p2 : ∀ z ∈ closedBall (↑x0) ρ, ‖ψ z‖ ≤ M * (2 / (ρ - L)) ^ m
  --> p4 : ‖φ ↑y‖ ≤ ∑ i ∈ range m, |D i i| * L ^ i + ‖ψ ↑y‖ * L ^ m
  grw [p4, p2 y (by rw [mem_closedBall_iff_norm]; /-> ⊢ ‖↑y - ↑x0‖ ≤ ρ -/ linarith [dist' y x0 y0 y1 le_rfl (by linarith)])]

def ff (r : ℝ) : ℝ := boltz r - 1

lemma boltz_eq (r : ℝ) : boltz r = Real.exp (4 * (1 / r ^ pwr - (1 / r ^ pwr) ^ 2) / temp) := by
  unfold boltz; congr 2; /-> ⊢ -(4 * (1 / r ^ (2 * pwr) - 1 / r ^ pwr)) = 4 * (1 / r ^ pwr - (1 / r ^ pwr) ^ 2) -/ ring

lemma gauss_disc (c a z : ℂ) {x ρ : ℝ} (hx : 0 ≤ x) (hz : ‖z - x‖ ≤ ρ) :
    ‖c * Complex.exp (-a * z ^ 2)‖ ≤ ‖c‖ * Real.exp (-a.re * x ^ 2 + ‖a‖ * (ρ * (2 * x + ρ))) := by
  rw [norm_mul, Complex.norm_exp, show -a * z ^ 2 = -a * (x ^ 2 : ℝ) + -a * ((z - x) * (2 * x + (z - x))) by push_cast; /-> ⊢ -a * z ^ 2 = -a * ↑x ^ 2 + -a * ((z - ↑x) * (2 * ↑x + (z - ↑x))) -/ ring,
    Complex.add_re, Complex.re_mul_ofReal, Complex.neg_re]
  --> ⊢ ‖c‖ * Real.exp (-a.re * x ^ 2 + (-a * ((z - ↑x) * (2 * ↑x + (z - ↑x)))).re) ≤ …
  gcongr
  --> ⊢ (-a * ((z - ↑x) * (2 * ↑x + (z - ↑x)))).re ≤ ‖a‖ * (ρ * (2 * x + ρ))
  exact (Complex.re_le_norm _).trans (norm_mul_le_of_le (by simp)
    (norm_mul_le_of_le hz (norm_add_le_of_le (by simp [abs_of_nonneg hx]) hz)))

lemma panel (F : Facts) {s : ℕ} (hs : s < 2) {i : ℕ} (hi : i < npan s) {r : ℝ} (r0 : pan i < r) (r1 : r ≤ pan (i + 1)) :
    |ff r - gr (7 * s) r| * (1 + r ^ 2) ≤ eps s := by
  obtain ⟨p0, w0, w1, hh, hb⟩ := F.2.2.1 s hs i hi
  --> p0 : 0 ≤ pan i;  w0 : 0 < width i;  w1 : width i < rho i
  --> hh : if hot i = 0 then pan (i + 1) ≤ 1 else rho i < pan i
  --> hb : (∑ k ∈ range order, |divd s i k k| * width i ^ k + big s i * (2 / (rho i - width i)) ^ order * width i ^ order + rest s i) * (1 + pan (i + 1) ^ 2) ≤ eps s
  have T0 := F.2.2.2.1.1
  --> T0 : 0 < temp
  have rp : 0 < r := by linarith
  let φ : ℂ → ℂ := fun z => (if hot i = 0 then 0 else Complex.exp (-(4 * (1 / z ^ (2 * pwr) - 1 / z ^ pwr)) / temp)) - 1 -
    ∑ e ∈ range (size (7 * s)), if act s i e = 0 then 0 else
      (co (7 * s) e * Complex.exp (-ex (7 * s) e * z ^ 2) + conj (co (7 * s) e) * Complex.exp (-conj (ex (7 * s) e) * z ^ 2)) / 2
  have re : ∀ e (r : ℝ), Real.exp (-ex_r (7 * s) e * r ^ 2) * (co_r (7 * s) e * Real.cos (ex_i (7 * s) e * r ^ 2) + co_i (7 * s) e * Real.sin (ex_i (7 * s) e * r ^ 2))
      = (co (7 * s) e * G (ex (7 * s) e) r).re := fun e r => by
    --> r0 : pan i < r✝;  r1 : r✝ ≤ pan (i + 1);  rp : 0 < r✝;  e : ℕ
    --> ⊢ Real.exp (-ex_r (7 * s) e * r ^ 2) * (co_r (7 * s) e * Real.cos (ex_i (7 * s) e * r ^ 2) + co_i (7 * s) e * Real.sin (ex_i (7 * s) e * r ^ 2)) = (co (7 * s) e * G (ex (7 * s) e) r).re
    simp [G, Complex.exp_re, Complex.exp_im, ← Complex.ofReal_pow, ex, co]; /-> ⊢ Real.exp (-(ex_r (7 * s) e * r ^ 2)) * … = co_r (7 * s) e * (Real.exp (-(ex_r (7 * s) e * r ^ 2)) * Real.cos (ex_i (7 * s) e * r ^ 2)) + co_i (7 * s) e * (Real.exp (-(ex_r (7 * s) e * r ^ 2)) * Real.sin (ex_i (7 * s) e * r ^ 2)) -/ ring
  have val : ∀ r : ℝ, φ r = resid s i r := fun r => by
    --> r0 : pan i < r✝;  r1 : r✝ ≤ pan (i + 1);  rp : 0 < r✝  ⊢ φ ↑r = ↑(resid s i r)
    simp only [resid, re, φ, boltz, Complex.ofReal_sub, Complex.ofReal_sum, apply_ite Complex.ofReal, Complex.re_eq_add_conj]
    simp [G, ← Complex.exp_conj]
  have low : ∀ z ∈ closedBall (pan i : ℂ) (rho i), pan i - rho i ≤ ‖z‖ := fun z hz => by
    --> z : ℂ;  hz : z ∈ closedBall (↑(pan i)) (rho i)  ⊢ pan i - rho i ≤ ‖z‖
    rw [mem_closedBall_iff_norm'] at hz
    --> hz : ‖↑(pan i) - z‖ ≤ rho i
    have := norm_sub_norm_le (pan i : ℂ) z
    --> this : ‖↑(pan i)‖ - ‖z‖ ≤ ‖↑(pan i) - z‖
    rw [Complex.norm_of_nonneg p0] at this; /-> this : pan i - ‖z‖ ≤ ‖↑(pan i) - z‖ -/ linarith
  have N := newton (φ := φ) (x0 := pan i) (M := big s i) (y := r) (m := order) (x := node i) (D := divd s i) w1 (by
      --> ⊢ DifferentiableOn ℂ φ (closedBall (↑(pan i)) (rho i))
      refine DifferentiableOn.fun_sub (DifferentiableOn.sub_const ?_ _) (DifferentiableOn.fun_sum fun e _ => ?_)
      --> ⊢ DifferentiableOn ℂ (fun z => if hot i = 0 then 0 else Complex.exp (-(4 * (1 / z ^ (2 * pwr) - 1 / z ^ pwr)) / ↑temp)) (closedBall (↑(pan i)) (rho i))
      · split_ifs at hh ⊢
        --> h✝ : hot i = 0;  hh : pan (i + 1) ≤ 1
        --> ⊢ DifferentiableOn ℂ (fun z => 0) (closedBall (↑(pan i)) (rho i))
        · fun_prop
        --> h✝ : ¬hot i = 0;  hh : rho i < pan i
        --> ⊢ DifferentiableOn ℂ (fun z => …) (closedBall (↑(pan i)) (rho i))
        · intro z hz
          --> z : ℂ;  hz : z ∈ closedBall (↑(pan i)) (rho i)
          --> ⊢ DifferentiableWithinAt ℂ … (closedBall (↑(pan i)) (rho i)) z
          have : z ≠ 0 := norm_pos_iff.1 (by linarith [low z hz])
          apply DifferentiableAt.differentiableWithinAt
          --> ⊢ DifferentiableAt ℂ (fun z => Complex.exp (-(4 * (1 / z ^ (2 * pwr) - 1 / z ^ pwr)) / ↑temp)) z
          fun_prop (disch := exact pow_ne_zero _ this)
      --> e : ℕ;  x✝ : e ∈ range (size (7 * s))
      --> ⊢ DifferentiableOn ℂ (fun z => if act s i e = 0 then 0 else (co (7 * s) e * Complex.exp (-ex (7 * s) e * z ^ 2) + (starRingEnd ℂ) (co (7 * s) e) * Complex.exp (-(starRingEnd ℂ) (ex (7 * s) e) * z ^ 2)) / 2) (closedBall (↑(pan i)) (rho i))
      · split_ifs <;> fun_prop)
    (fun z hz => by
      --> z : ℂ;  hz : z ∈ closedBall (↑(pan i)) (rho i)  ⊢ ‖φ z‖ ≤ big s i
      refine norm_sub_le_of_le (norm_sub_le_of_le ?_ norm_one.le) (norm_sum_le_of_le _ fun e _ => ?_)
      --> ⊢ ‖if hot i = 0 then 0 else Complex.exp (-(4 * (1 / z ^ (2 * pwr) - 1 / z ^ pwr)) / ↑temp)‖ ≤ if hot i = 0 then 0 else Real.exp (4 * (1 / (pan i - rho i) ^ (2 * pwr) + 1 / (pan i - rho i) ^ pwr) / temp)
      · split_ifs at hh ⊢
        --> h✝ : hot i = 0;  hh : pan (i + 1) ≤ 1  ⊢ ‖0‖ ≤ 0
        · simp
        --> h✝ : ¬hot i = 0;  hh : rho i < pan i
        --> ⊢ ‖Complex.exp (-(4 * (1 / z ^ (2 * pwr) - 1 / z ^ pwr)) / ↑temp)‖ ≤ Real.exp (4 * (1 / (pan i - rho i) ^ (2 * pwr) + 1 / (pan i - rho i) ^ pwr) / temp)
        · have := low z hz
          --> this : pan i - rho i ≤ ‖z‖
          have : 0 < pan i - rho i := by linarith
          refine (Complex.norm_exp_le_exp_norm _).trans ?_
          --> ⊢ Real.exp ‖… / ↑temp‖ ≤ …
          rw [norm_div, norm_neg, norm_mul, Complex.norm_of_nonneg T0.le, Complex.norm_ofNat]
          --> ⊢ Real.exp (4 * ‖1 / z ^ (2 * pwr) - 1 / z ^ pwr‖ / temp) ≤ …
          gcongr
          --> ⊢ ‖1 / z ^ (2 * pwr) - 1 / z ^ pwr‖ ≤ 1 / (pan i - rho i) ^ (2 * pwr) + 1 / (pan i - rho i) ^ pwr
          apply norm_sub_le_of_le <;> (rw [norm_div, norm_one, norm_pow]; gcongr)
      --> e : ℕ;  x✝ : e ∈ range (size (7 * s))
      --> ⊢ ‖if act s i e = 0 then 0 else (co (7 * s) e * Complex.exp (-ex (7 * s) e * z ^ 2) + (starRingEnd ℂ) (co (7 * s) e) * Complex.exp (-(starRingEnd ℂ) (ex (7 * s) e) * z ^ 2)) / 2‖ ≤ if act s i e = 0 then 0 else cabs (co_r (7 * s) e) (co_i (7 * s) e) * Real.exp (-ex_r (7 * s) e * pan i ^ 2 + cabs (ex_r (7 * s) e) (ex_i (7 * s) e) * (rho i * (2 * pan i + rho i)))
      · split_ifs
        --> h✝ : act s i e = 0  ⊢ ‖0‖ ≤ 0
        · simp
        --> h✝ : ¬act s i e = 0
        --> ⊢ ‖(co (7 * s) e * Complex.exp (-ex (7 * s) e * z ^ 2) + (starRingEnd ℂ) (co (7 * s) e) * Complex.exp (-(starRingEnd ℂ) (ex (7 * s) e) * z ^ 2)) / 2‖ ≤ cabs (co_r (7 * s) e) (co_i (7 * s) e) * Real.exp (-ex_r (7 * s) e * pan i ^ 2 + cabs (ex_r (7 * s) e) (ex_i (7 * s) e) * (rho i * (2 * pan i + rho i)))
        · rw [mem_closedBall_iff_norm] at hz
          --> hz : ‖z - ↑(pan i)‖ ≤ rho i
          have := norm_add_le_of_le (gauss_disc (co (7 * s) e) (ex (7 * s) e) z p0 hz) (gauss_disc (conj (co (7 * s) e)) (conj (ex (7 * s) e)) z p0 hz)
          --> this : ‖co (7 * s) e * Complex.exp (-ex (7 * s) e * z ^ 2) + (starRingEnd ℂ) (co (7 * s) e) * Complex.exp (-(starRingEnd ℂ) (ex (7 * s) e) * z ^ 2)‖ ≤ ‖co (7 * s) e‖ * Real.exp (-(ex (7 * s) e).re * pan i ^ 2 + ‖ex (7 * s) e‖ * (rho i * (2 * pan i + rho i))) + ‖(starRingEnd ℂ) (co (7 * s) e)‖ * Real.exp (-((starRingEnd ℂ) (ex (7 * s) e)).re * pan i ^ 2 + ‖(starRingEnd ℂ) (ex (7 * s) e)‖ * (rho i * (2 * pan i + rho i)))
          simp only [Complex.norm_conj, Complex.conj_re] at this
          --> this : … ≤ … + ‖co (7 * s) e‖ * Real.exp (-(ex (7 * s) e).re * pan i ^ 2 + ‖ex (7 * s) e‖ * (rho i * (2 * pan i + rho i)))
          simp only [f_exr, f_exi, f_cor, f_coi, f_abs, norm_div, Complex.norm_ofNat]
          --> ⊢ ‖… + …‖ / 2 ≤ ‖co (7 * s) e‖ * Real.exp (-(ex (7 * s) e).re * pan i ^ 2 + ‖ex (7 * s) e‖ * (rho i * (2 * pan i + rho i)))
          linarith)
    (fun j hj => by
      --> j : ℕ;  hj : j < order  ⊢ pan i ≤ node i j ∧ node i j ≤ pan i + width i
      obtain ⟨h1, h2, -⟩ := F.2.2.2.1.2.2.2.1 j hj
      --> h1 : 0 ≤ frac j;  h2 : frac j ≤ 1
      rw [node]; /-> ⊢ pan i ≤ pan i + width i * frac j ∧ pan i + width i * frac j ≤ pan i + width i -/ constructor <;> nlinarith)
    (fun j hj k hk h => (F.2.2.2.1.2.2.2.1 j hj).2.2 k hk (mul_left_cancel₀ w0.ne' (add_left_cancel h)))
    (fun j => by rw [val, divd, if_pos rfl, sample])
    (fun k j hj => by rw [divd, if_neg (by omega), if_neg (by omega)]; rfl) r0.le (by rw [width]; /-> ⊢ r ≤ pan i + (pan (i + 1) - pan i) -/ linarith)
  --> N : ‖φ ↑r‖ ≤ ∑ k ∈ range order, |divd s i k k| * width i ^ k + big s i * (2 / (rho i - width i)) ^ order * width i ^ order
  rw [val, Complex.norm_real] at N
  --> N : ‖resid s i r‖ ≤ …
  have R : ‖ff r - gr (7 * s) r - resid s i r‖ ≤ rest s i := by
    rw [show ff r - gr (7 * s) r - resid s i r = (boltz r - if hot i = 0 then 0 else boltz r) - ∑ e ∈ range (size (7 * s)),
      ((co (7 * s) e * G (ex (7 * s) e) r).re - if act s i e = 0 then 0 else (co (7 * s) e * G (ex (7 * s) e) r).re) by
        simp only [ff, gr, gs, resid, re, Complex.re_sum, sum_sub_distrib]; /-> ⊢ boltz r - 1 - ∑ i ∈ range (size (7 * s)), (co (7 * s) i * G (ex (7 * s) i) r).re - ((if hot i = 0 then 0 else boltz r) - 1 - ∑ x ∈ range (size (7 * s)), if act s i x = 0 then 0 else (co (7 * s) x * G (ex (7 * s) x) r).re) = … - (∑ i ∈ range (size (7 * s)), (co (7 * s) i * G (ex (7 * s) i) r).re - ∑ x ∈ range (size (7 * s)), if act s i x = 0 then 0 else (co (7 * s) x * G (ex (7 * s) x) r).re) -/ ring]
    --> ⊢ ‖(boltz r - if hot i = 0 then 0 else boltz r) - ∑ e ∈ range (size (7 * s)), ((co (7 * s) e * G (ex (7 * s) e) r).re - if act s i e = 0 then 0 else (co (7 * s) e * G (ex (7 * s) e) r).re)‖ ≤ rest s i
    refine norm_sub_le_of_le ?_ (norm_sum_le_of_le _ fun e _ => ?_)
    --> ⊢ ‖boltz r - if hot i = 0 then 0 else boltz r‖ ≤ if hot i = 0 then boltz (pan (i + 1)) else 0
    · split_ifs at hh ⊢
      --> h✝ : hot i = 0;  hh : pan (i + 1) ≤ 1  ⊢ ‖boltz r - 0‖ ≤ boltz (pan (i + 1))
      · have q : 0 < pan (i + 1) := by linarith
        have h1 : 1 / pan (i + 1) ^ pwr ≤ 1 / r ^ pwr := by gcongr
        have h2 : 1 ≤ 1 / pan (i + 1) ^ pwr := one_le_one_div (by positivity) (pow_le_one₀ q.le hh)
        rw [sub_zero, boltz_eq, boltz_eq, Real.norm_of_nonneg (Real.exp_pos _).le, Real.exp_le_exp]
        --> ⊢ 4 * (1 / r ^ pwr - (1 / r ^ pwr) ^ 2) / temp ≤ 4 * (1 / pan (i + 1) ^ pwr - (1 / pan (i + 1) ^ pwr) ^ 2) / temp
        apply div_le_div_of_nonneg_right _ T0.le
        --> ⊢ 4 * (1 / r ^ pwr - (1 / r ^ pwr) ^ 2) ≤ 4 * (1 / pan (i + 1) ^ pwr - (1 / pan (i + 1) ^ pwr) ^ 2)
        nlinarith
      --> h✝ : ¬hot i = 0;  hh : rho i < pan i  ⊢ ‖boltz r - boltz r‖ ≤ 0
      · simp
    --> e : ℕ;  x✝ : e ∈ range (size (7 * s))
    --> ⊢ ‖… - …‖ ≤ if act s i e = 0 then cabs (co_r (7 * s) e) (co_i (7 * s) e) * Real.exp (-ex_r (7 * s) e * pan i ^ 2) else 0
    · split_ifs
      --> h✝ : act s i e = 0
      --> ⊢ ‖(co (7 * s) e * G (ex (7 * s) e) r).re - 0‖ ≤ cabs (co_r (7 * s) e) (co_i (7 * s) e) * Real.exp (-ex_r (7 * s) e * pan i ^ 2)
      · rw [sub_zero]; refine (Complex.abs_re_le_norm _).trans ?_
        --> ⊢ ‖co (7 * s) e * G (ex (7 * s) e) r‖ ≤ …
        have := ((valid F (7 * s)).pos e ‹_›).le
        --> this : 0 ≤ (ex (7 * s) e).re
        simp only [f_exr, f_cor, f_coi, f_abs, norm_mul, norm_G, neg_mul]; /-> ⊢ ‖co (7 * s) e‖ * Real.exp (-((ex (7 * s) e).re * r ^ 2)) ≤ ‖co (7 * s) e‖ * Real.exp (-((ex (7 * s) e).re * pan i ^ 2)) -/ gcongr
      --> h✝ : ¬act s i e = 0
      --> ⊢ ‖(co (7 * s) e * G (ex (7 * s) e) r).re - (co (7 * s) e * G (ex (7 * s) e) r).re‖ ≤ 0
      · simp
  have := norm_add_le_of_le N R
  --> this : ‖resid s i r + (ff r - gr (7 * s) r - resid s i r)‖ ≤ ∑ k ∈ range order, |divd s i k k| * width i ^ k + big s i * (2 / (rho i - width i)) ^ order * width i ^ order + rest s i
  rw [add_sub_cancel] at this
  --> this : ‖ff r - gr (7 * s) r‖ ≤ …
  exact le_trans (mul_le_mul this (by gcongr) (by positivity) ((norm_nonneg _).trans this)) hb

lemma boltz_le (T0 : 0 < temp) (r : ℝ) : boltz r ≤ fsup := by
  rw [boltz_eq, fsup]; gcongr; /-> ⊢ 4 * (1 / r ^ pwr - (1 / r ^ pwr) ^ 2) ≤ 1 -/ nlinarith [sq_nonneg (2 * (1 / r ^ pwr) - 1)]

lemma ff_le (T0 : 0 < temp) (r : ℝ) : |ff r| ≤ fsup := by
  have : 0 < boltz r := Real.exp_pos _
  have : 1 ≤ fsup := Real.one_le_exp (by positivity)
  rw [ff, abs_le]; /-> ⊢ -fsup ≤ boltz r - 1 ∧ boltz r - 1 ≤ fsup -/ constructor <;> linarith [boltz_le T0 r]

lemma ff_far (T0 : 0 < temp) {r : ℝ} (hr : 1 ≤ r) : |ff r| ≤ fsup * (4 / temp) / r ^ pwr := by
  have h := boltz_le T0 r
  --> h : boltz r ≤ fsup
  have u0 : 0 < 1 / r ^ pwr := by positivity
  have u1 : 1 / r ^ pwr ≤ 1 := div_le_one_of_le₀ (one_le_pow₀ hr) (by positivity)
  rw [ff, div_eq_mul_one_div _ (r ^ pwr)]
  --> ⊢ |boltz r - 1| ≤ fsup * (4 / temp) * (1 / r ^ pwr)
  rw [boltz_eq] at *
  --> h : Real.exp (4 * (1 / r ^ pwr - (1 / r ^ pwr) ^ 2) / temp) ≤ fsup
  --> ⊢ |Real.exp (4 * (1 / r ^ pwr - (1 / r ^ pwr) ^ 2) / temp) - 1| ≤ fsup * (4 / temp) * (1 / r ^ pwr)
  generalize 1 / r ^ pwr = u at *
  --> u : ℝ;  h : Real.exp (4 * (u - u ^ 2) / temp) ≤ fsup;  u0 : 0 < u;  u1 : u ≤ 1
  --> ⊢ |Real.exp (4 * (u - u ^ 2) / temp) - 1| ≤ fsup * (4 / temp) * u
  have x0 : 0 ≤ 4 * (u - u ^ 2) / temp := div_nonneg (by nlinarith) T0.le
  have x1 : 4 * (u - u ^ 2) / temp ≤ 4 / temp * u := by
    rw [div_mul_eq_mul_div]; gcongr; /-> ⊢ u - u ^ 2 ≤ u -/ nlinarith
  generalize 4 * (u - u ^ 2) / temp = x at *
  --> x : ℝ;  h : Real.exp x ≤ fsup;  x0 : 0 ≤ x;  x1 : x ≤ 4 / temp * u
  --> ⊢ |Real.exp x - 1| ≤ fsup * (4 / temp) * u
  have h2 := mul_le_mul_of_nonneg_right (Real.add_one_le_exp (-x)) (Real.exp_pos x).le
  --> h2 : (-x + 1) * Real.exp x ≤ Real.exp (-x) * Real.exp x
  rw [← Real.exp_add, neg_add_cancel, Real.exp_zero] at h2
  --> h2 : (-x + 1) * Real.exp x ≤ 1
  have := mul_le_mul h x1 x0 (Real.exp_pos _).le
  --> this : Real.exp x * x ≤ fsup * (4 / temp * u)
  rw [abs_of_nonneg (by linarith [Real.one_le_exp x0])]; /-> ⊢ Real.exp x - 1 ≤ fsup * (4 / temp) * u -/ linarith

lemma ff_env (F : Facts) {r : ℝ} (r0 : 0 ≤ r) : |ff r| * (1 + r ^ 2) ^ 2 ≤ 4 * fsup * (1 + 4 / temp) := by
  obtain ⟨T0, p4, -⟩ := F.2.2.2.1
  --> T0 : 0 < temp;  p4 : 4 ≤ pwr
  have s0 : 0 < fsup := Real.exp_pos _
  have s1 : 0 < fsup * (4 / temp) := by positivity
  rcases le_total r 1 with h | h
  --> h : r ≤ 1
  · grw [ff_le T0, h]; /-> ⊢ fsup * (1 + 1 ^ 2) ^ 2 ≤ 4 * fsup * (1 + 4 / temp) -/ linarith
  --> h : 1 ≤ r
  · have h1 : 1 + r ^ 2 ≤ 2 * r ^ 2 := by nlinarith
    have h2 : r ^ 4 ≤ r ^ pwr := pow_le_pow_right₀ h p4
    grw [ff_far T0 h, h1, ← h2]
    --> ⊢ fsup * (4 / temp) / r ^ 4 * (2 * r ^ 2) ^ 2 ≤ 4 * fsup * (1 + 4 / temp)
    have : fsup * (4 / temp) / r ^ 4 * (2 * r ^ 2) ^ 2 = 4 * (fsup * (4 / temp)) := by field_simp; /-> ⊢ 2 ^ 2 = 4 -/ ring
    linarith

lemma approx (F : Facts) {s : ℕ} (hs : s < 2) {r : ℝ} (r0 : 0 < r) :
    |ff r - gr (7 * s) r| * (1 + r ^ 2) ≤ eps s ∧ |ff r - gr (7 * s) r| * (1 + r ^ 2) ^ 2 ≤ eps s * (1 + far s ^ 2) := by
  obtain ⟨T0, p4, z, -, all⟩ := F.2.2.2.1
  --> T0 : 0 < temp;  p4 : 4 ≤ pwr;  z : pan 0 = 0
  --> all : ∀ s < 2, 1 ≤ far s ∧ (∀ e < size (7 * s), 2 ≤ ex_r (7 * s) e * far s ^ 2) ∧ (fsup * (4 / temp) / far s ^ pwr + ∑ e ∈ range (size (7 * s)), cabs (co_r (7 * s) e) (co_i (7 * s) e) * Real.exp (-ex_r (7 * s) e * far s ^ 2)) * (1 + far s ^ 2) ≤ eps s
  obtain ⟨f1, he, hb⟩ := all s hs
  --> f1 : 1 ≤ far s;  he : ∀ e < size (7 * s), 2 ≤ ex_r (7 * s) e * far s ^ 2
  --> hb : (fsup * (4 / temp) / far s ^ pwr + ∑ e ∈ range (size (7 * s)), cabs (co_r (7 * s) e) (co_i (7 * s) e) * Real.exp (-ex_r (7 * s) e * far s ^ 2)) * (1 + far s ^ 2) ≤ eps s
  have s0 : 0 < fsup := Real.exp_pos _
  rcases le_total r (far s) with h | h
  --> h : r ≤ far s
  · have H : ∀ n ≤ npan s, r ≤ pan n → |ff r - gr (7 * s) r| * (1 + r ^ 2) ≤ eps s := by
      intro n
      --> n : ℕ  ⊢ n ≤ npan s → r ≤ pan n → |ff r - gr (7 * s) r| * (1 + r ^ 2) ≤ eps s
      induction n with
      --> ⊢ 0 ≤ npan s → r ≤ pan 0 → |ff r - gr (7 * s) r| * (1 + r ^ 2) ≤ eps s
      | zero => intro _ h; /-> a✝ : 0 ≤ npan s;  h : r ≤ pan 0 -/ linarith
      --> ih : n ≤ npan s → r ≤ pan n → |ff r - gr (7 * s) r| * (1 + r ^ 2) ≤ eps s
      --> ⊢ n + 1 ≤ npan s → r ≤ pan (n + 1) → |ff r - gr (7 * s) r| * (1 + r ^ 2) ≤ eps s
      | succ n ih => exact fun hn h => (le_or_gt r (pan n)).elim (ih (by omega)) fun h' => panel F hs hn h' h
    have H := H _ le_rfl h
    --> H : |ff r - gr (7 * s) r| * (1 + r ^ 2) ≤ eps s
    refine ⟨H, ?_⟩
    --> ⊢ |ff r - gr (7 * s) r| * (1 + r ^ 2) ^ 2 ≤ eps s * (1 + far s ^ 2)
    rw [sq (1 + r ^ 2), ← mul_assoc]
    --> ⊢ |ff r - gr (7 * s) r| * (1 + r ^ 2) * (1 + r ^ 2) ≤ eps s * (1 + far s ^ 2)
    exact mul_le_mul H (by gcongr) (by positivity) (le_trans (by positivity) H)
  --> h : far s ≤ r
  · obtain ⟨q, q1, rfl⟩ : ∃ q, 1 ≤ q ∧ r = far s * q := ⟨r / far s, (one_le_div (by linarith)).2 h, by field_simp⟩
    --> ⊢ |ff (far s * q) - gr (7 * s) (far s * q)| * (1 + (far s * q) ^ 2) ≤ eps s ∧ |ff (far s * q) - gr (7 * s) (far s * q)| * (1 + (far s * q) ^ 2) ^ 2 ≤ eps s * (1 + far s ^ 2)
    have B : |ff (far s * q) - gr (7 * s) (far s * q)| ≤ (fsup * (4 / temp) / far s ^ pwr +
        ∑ e ∈ range (size (7 * s)), cabs (co_r (7 * s) e) (co_i (7 * s) e) * Real.exp (-ex_r (7 * s) e * far s ^ 2)) / q ^ 4 := by
      rw [add_div, sum_div]
      --> ⊢ … ≤ fsup * (4 / temp) / far s ^ pwr / q ^ 4 + ∑ i ∈ range (size (7 * s)), cabs (co_r (7 * s) i) (co_i (7 * s) i) * Real.exp (-ex_r (7 * s) i * far s ^ 2) / q ^ 4
      refine (abs_sub _ _).trans (add_le_add ?_ ((Complex.abs_re_le_norm _).trans (norm_sum_le_of_le _ fun e h => ?_)))
      --> ⊢ |ff (far s * q)| ≤ fsup * (4 / temp) / far s ^ pwr / q ^ 4
      · grw [ff_far T0 (by linarith), mul_pow, div_div, ← pow_le_pow_right₀ q1 p4]
      --> e : ℕ;  h : e ∈ range (size (7 * s))
      --> ⊢ ‖co (7 * s) e * G (ex (7 * s) e) (far s * q)‖ ≤ cabs (co_r (7 * s) e) (co_i (7 * s) e) * Real.exp (-ex_r (7 * s) e * far s ^ 2) / q ^ 4
      · have a := he e (mem_range.1 h)
        --> a : 2 ≤ ex_r (7 * s) e * far s ^ 2
        simp only [f_exr, f_cor, f_coi, f_abs, norm_mul, norm_G, mul_div_assoc] at a ⊢
        --> a : 2 ≤ (ex (7 * s) e).re * far s ^ 2
        --> ⊢ ‖co (7 * s) e‖ * Real.exp (-(ex (7 * s) e).re * (far s * q) ^ 2) ≤ ‖co (7 * s) e‖ * (Real.exp (-(ex (7 * s) e).re * far s ^ 2) / q ^ 4)
        gcongr
        --> ⊢ Real.exp (-(ex (7 * s) e).re * (far s * q) ^ 2) ≤ Real.exp (-(ex (7 * s) e).re * far s ^ 2) / q ^ 4
        have q2 : q ^ 2 ≤ Real.exp (q ^ 2 - 1) := by linarith [Real.add_one_le_exp (q ^ 2 - 1)]
        have q3 : q ^ 4 ≤ Real.exp (q ^ 2 - 1) * Real.exp (q ^ 2 - 1) := by nlinarith [sq_nonneg q]
        have q4 : 1 ≤ q ^ 2 := one_le_pow₀ q1
        rw [le_div_iff₀ (by positivity)]
        --> ⊢ Real.exp (-(ex (7 * s) e).re * (far s * q) ^ 2) * q ^ 4 ≤ Real.exp (-(ex (7 * s) e).re * far s ^ 2)
        grw [q3]
        --> ⊢ … * (Real.exp (q ^ 2 - 1) * Real.exp (q ^ 2 - 1)) ≤ …
        rw [← Real.exp_add, ← Real.exp_add, Real.exp_le_exp]
        --> ⊢ -(ex (7 * s) e).re * (far s * q) ^ 2 + (q ^ 2 - 1 + (q ^ 2 - 1)) ≤ -(ex (7 * s) e).re * far s ^ 2
        nlinarith [mul_nonneg (sub_nonneg.2 a) (sub_nonneg.2 q4)]
    rw [← le_div_iff₀ (by positivity)] at hb
    --> hb : fsup * (4 / temp) / far s ^ pwr + … ≤ eps s / (1 + far s ^ 2)
    grw [hb] at B
    --> B : |ff (far s * q) - gr (7 * s) (far s * q)| ≤ eps s / (1 + far s ^ 2) / q ^ 4
    rw [le_div_iff₀ (by positivity), le_div_iff₀ (by positivity)] at B
    --> B : |ff (far s * q) - gr (7 * s) (far s * q)| * q ^ 4 * (1 + far s ^ 2) ≤ eps s
    have q4 : 1 ≤ q ^ 2 := one_le_pow₀ q1
    have h1 : 1 + (far s * q) ^ 2 ≤ q ^ 2 * (1 + far s ^ 2) := by nlinarith
    have h2 : q ^ 2 ≤ q ^ 4 := by nlinarith
    constructor
    --> ⊢ |ff (far s * q) - gr (7 * s) (far s * q)| * (1 + (far s * q) ^ 2) ≤ eps s
    · grw [← B, h1, h2, mul_assoc]
    --> ⊢ |ff (far s * q) - gr (7 * s) (far s * q)| * (1 + (far s * q) ^ 2) ^ 2 ≤ eps s * (1 + far s ^ 2)
    · grw [← B, h1]; apply le_of_eq; /-> ⊢ … * (q ^ 2 * (1 + far s ^ 2)) ^ 2 = |ff (far s * q) - gr (7 * s) (far s * q)| * q ^ 4 * (1 + far s ^ 2) * (1 + far s ^ 2) -/ ring

end V
end

/-! The tables hold the Laguerre coefficients, to within `cerr`. -/
noncomputable section
namespace V
open Numerics Finset ComplexConjugate

def rz (r : ℕ) : ℂ := ⟨rz_r r, rz_i r⟩
def cz (c : ℕ) : ℂ := ⟨cz_r c, cz_i c⟩
def TA (j : ℕ) : ℂ := ⟨TA_r j, TA_i j⟩
def tab (c k : ℕ) : ℂ := TA (off 0 c + k) / (poch k : ℝ)

/-- `x` and `y` are the parts of `z`. -/
def Is (x y : ℝ) (z : ℂ) : Prop := x = z.re ∧ y = z.im

lemma Is.div {a b c d x y} (h : Is a b x) (k : Is c d y) : Is (dr a b c d) (di a b c d) (x / y) := by
  rw [h.1, h.2, k.1, k.2]; /-> ⊢ Is (dr x.re x.im y.re y.im) (di x.re x.im y.re y.im) (x / y) -/ exact ⟨f_dr _ _, f_di _ _⟩
lemma Is.mul {a b c d x y} (h : Is a b x) (k : Is c d y) : Is (mr a b c d) (mi a b c d) (x * y) := by
  rw [h.1, h.2, k.1, k.2]; /-> ⊢ Is (mr x.re x.im y.re y.im) (mi x.re x.im y.re y.im) (x * y) -/ exact ⟨f_mr _ _, f_mi _ _⟩
lemma Is.pw {a b c d x y} (h : Is a b x) (k : Is c d y) : Is (rpw a b c d) (ipw a b c d) (x * pw y) := by
  rw [h.1, h.2, k.1, k.2]; /-> ⊢ Is (rpw x.re x.im y.re y.im) (ipw x.re x.im y.re y.im) (x * V.pw y) -/ exact ⟨f_rpw _ _, f_ipw _ _⟩
lemma Is.cpw {a b c d x y} (h : Is a b x) (k : Is c d y) (n) : Is (cpw n a b c d) (spw n a b c d) (y * x ^ n) := by
  rw [h.1, h.2, k.1, k.2]; /-> ⊢ Is (Numerics.cpw n x.re x.im y.re y.im) (spw n x.re x.im y.re y.im) (y * x ^ n) -/ exact ⟨f_cpw _ _ _, f_spw _ _ _⟩
lemma Is.pow {a b x} (h : Is a b x) (n) : Is (cp1 n a b) (sp1 n a b) (x ^ n) := by
  rw [h.1, h.2]; /-> ⊢ Is (cp1 n x.re x.im) (sp1 n x.re x.im) (x ^ n) -/ exact ⟨f_cp1 _ _, f_sp1 _ _⟩
lemma Is.smul {a b x} (h : Is a b x) (s : ℝ) : Is (s * a) (s * b) (s * x) := by simp [Is, h.1, h.2]
lemma Is.sdiv {a b x} (h : Is a b x) (s : ℝ) : Is (a / s) (b / s) (x / s) := by simp [Is, h.1, h.2]
lemma Is.sum {s : Finset ℕ} {a b : ℕ → ℝ} {x : ℕ → ℂ} (h : ∀ i ∈ s, Is (a i) (b i) (x i)) :
    Is (∑ i ∈ s, a i) (∑ i ∈ s, b i) (∑ i ∈ s, x i) := by
  rw [Is, Complex.re_sum, Complex.im_sum]
  --> ⊢ ∑ i ∈ s, a i = ∑ i ∈ s, (x i).re ∧ ∑ i ∈ s, b i = ∑ i ∈ s, (x i).im
  exact ⟨sum_congr rfl fun i hi => (h i hi).1, sum_congr rfl fun i hi => (h i hi).2⟩
lemma Is.eq {a b x y} (h : Is a b x) (e : x = y) : Is a b y := e ▸ h
lemma Is.abs {a b x} (h : Is a b x) : cabs a b = ‖x‖ := by rw [h.1, h.2, f_abs]

lemma root_is (F : Facts) {r k : ℕ} (hr : r < nroot) (hk : k < 16 * span 2 r) :
    Is (RA_r r k) (RA_i r k) (poch k * lag (rlist r) (rz r) k) := by
  have hk' : k / 16 < span 2 r := by omega
  have o := (F.2.2.2.2.1 r hr).2.2 _ hk'
  --> o : own 2 (off 2 r + k / 16) = r
  have U : ∀ e, Is (RU_r r e) (RU_i r e) (pt (rlist r) (rz r) e) := fun e =>
    Is.div (by simp [Is, ex, rz]) (by simp [Is, ex, rz])
  have W : ∀ e, Is (RW_r r e) (RW_i r e) (wt (rlist r) (rz r) e) := fun e =>
    Is.pw ⟨rfl, rfl⟩ (by rw [Complex.add_conj]; /-> e : ℕ  ⊢ Is ((ex_r (rlist r) e + rz_r r) / (2 * rz_r r)) ((ex_i (rlist r) e + rz_i r) / (2 * rz_r r)) ((ex (rlist r) e + rz r) / ↑(2 * (rz r).re)) -/ exact Is.sdiv (x := ex (rlist r) e + rz r) ⟨rfl, rfl⟩ (2 * (rz r).re))
  simp only [RA_r, RA_i, if_pos hk', RQ_r, RQ_i, RP_r, RP_i, Numerics.pos, o, Nat.add_sub_cancel_left]
  refine Is.smul (Is.sum fun e he => ?_) _
  --> e : ℕ;  he : e ∈ range (size (rlist r))  ⊢ (long)
  simp only [if_pos (mem_range.1 he)]
  refine (((U e).cpw (W e) _).mul ((U e).pow _)).eq ?_
  --> ⊢ wt (rlist r) (rz r) e * pt (rlist r) (rz r) e ^ (16 * (k / 16)) * pt (rlist r) (rz r) e ^ (k % 16) = wt (rlist r) (rz r) e * pt (rlist r) (rz r) e ^ k
  rw [mul_assoc, ← pow_add, Nat.div_add_mod]

lemma lag_shift {t : ℕ} (h : Valid t) {z y : ℂ} (hz : 0 < z.re) (hy : 0 < y.re)
    (hb : ‖(y - z) / (y + conj z)‖ < 1) (k : ℕ) :
    lag t y k = pw ((y + conj z) / (y + conj y)) * ∑ j ∈ range (k + 1),
      ((z + conj z) * (y + conj y) / ((y + conj z) * (y + conj z))) ^ j * ((conj z - conj y) / (y + conj z)) ^ (k - j)
        * k.choose j * shifted (range (size t)) (wt t z) (pt t z) ((y - z) / (y + conj z)) j := by
  simp only [lag, moment, shifted, mul_sum]
  --> ⊢ ∑ e ∈ range (size t), wt t y e * pt t y e ^ k = ∑ x ∈ range (k + 1), ∑ i ∈ range (size t), … * (… ^ x * … ^ (k - x) * ↑(k.choose x) * (wt t z i * pw (1 - (y - z) / (y + (starRingEnd ℂ) z) * pt t z i) * (pt t z i / (1 - (y - z) / (y + (starRingEnd ℂ) z) * pt t z i)) ^ x))
  rw [sum_comm]
  --> ⊢ … = ∑ y_1 ∈ range (size t), ∑ x ∈ range (k + 1), … * (… * (wt t z y_1 * pw (1 - (y - z) / (y + (starRingEnd ℂ) z) * pt t z y_1) * (pt t z y_1 / (1 - (y - z) / (y + (starRingEnd ℂ) z) * pt t z y_1)) ^ x))
  refine sum_congr rfl fun e he => ?_
  --> e : ℕ;  he : e ∈ range (size t)
  --> ⊢ wt t y e * pt t y e ^ k = ∑ x ∈ range (k + 1), … * (… * (wt t z e * pw (1 - (y - z) / (y + (starRingEnd ℂ) z) * pt t z e) * (pt t z e / (1 - (y - z) / (y + (starRingEnd ℂ) z) * pt t z e)) ^ x))
  have e0 := h.pos e he
  --> e0 : 0 < (ex t e).re
  have d0 := add_conj_pos hy.le hz
  --> d0 : 0 < (y + (starRingEnd ℂ) z).re
  have b0 := one_sub_pos (mul_lt1 hb (mob_lt hz e0).le)
  --> b0 : 0 < (1 - (y - z) / (y + (starRingEnd ℂ) z) * mob z (ex t e)).re
  have := ne0 d0
  --> this : y + (starRingEnd ℂ) z ≠ 0
  have := ne0 (add_conj_pos hz.le hz)
  --> this : z + (starRingEnd ℂ) z ≠ 0
  have := ne0 (add_conj_pos hy.le hy)
  --> this : y + (starRingEnd ℂ) y ≠ 0
  have := ne0 (add_pos' e0 hz.le)
  --> this : ex t e + z ≠ 0
  have := ne0 (add_pos' e0 hy.le)
  --> this : ex t e + y ≠ 0
  have e1 : 1 - (y - z) / (y + conj z) * mob z (ex t e) = (z + conj z) * (ex t e + y) / ((y + conj z) * (ex t e + z)) := by
    rw [mob]; field_simp; /-> ⊢ (y + (starRingEnd ℂ) z) * (ex t e + z) - (y - z) * (ex t e - (starRingEnd ℂ) z) = … -/ ring
  have e2 : mob y (ex t e) = (z + conj z) * (y + conj y) / ((y + conj z) * (y + conj z)) *
      (mob z (ex t e) / (1 - (y - z) / (y + conj z) * mob z (ex t e))) + (conj z - conj y) / (y + conj z) := by
    rw [e1, mob, mob]; field_simp; /-> ⊢ (ex t e - (starRingEnd ℂ) y) * (y + (starRingEnd ℂ) z) = (y + (starRingEnd ℂ) y) * (ex t e - (starRingEnd ℂ) z) + (ex t e + y) * … -/ ring
  have e3 := pw_three (scaled_pos hy (add_pos' e0 hy.le)) (scaled_pos hy d0) (scaled_pos hz (add_pos' e0 hz.le)) b0
    (by rw [e1]; /-> ⊢ (ex t e + y) / (y + (starRingEnd ℂ) y) = (y + (starRingEnd ℂ) z) / (y + (starRingEnd ℂ) y) * ((ex t e + z) / (z + (starRingEnd ℂ) z) * ((z + (starRingEnd ℂ) z) * (ex t e + y) / ((y + (starRingEnd ℂ) z) * (ex t e + z)))) -/ field_simp)
  --> e3 : pw ((ex t e + y) / (y + (starRingEnd ℂ) y)) = pw ((y + (starRingEnd ℂ) z) / (y + (starRingEnd ℂ) y)) * (pw ((ex t e + z) / (z + (starRingEnd ℂ) z)) * pw (1 - (y - z) / (y + (starRingEnd ℂ) z) * mob z (ex t e)))
  simp only [wt, pt]
  --> ⊢ co t e * pw ((ex t e + y) / (y + (starRingEnd ℂ) y)) * mob y (ex t e) ^ k = ∑ x ∈ range (k + 1), … * (… * (co t e * pw ((ex t e + z) / (z + (starRingEnd ℂ) z)) * pw (1 - (y - z) / (y + (starRingEnd ℂ) z) * mob z (ex t e)) * (mob z (ex t e) / (1 - (y - z) / (y + (starRingEnd ℂ) z) * mob z (ex t e))) ^ x))
  rw [e2, e3, add_pow, mul_sum]
  refine sum_congr rfl fun j _ => ?_
  --> j : ℕ;  x✝ : j ∈ range (k + 1)  ⊢ (long)
  rw [mul_pow]; ac_rfl

lemma cell (F : Facts) {c : ℕ} (hc : c < ncell) : 0 < (cz c).re ∧
    Near (range (size (rlist (up c)))) (wt (rlist (up c)) (cz c)) (pt (rlist (up c)) (cz c)) (tab c) (span 0 c) (cmax c) (eta c) := by
  obtain ⟨hr, y0, hb, m0, hs, ho⟩ := F.2.2.2.2.2.1 c hc
  --> hr : up c < nroot;  y0 : 0 < cz_r c;  hb : cabs (CB_r c) (CB_i c) < 1;  m0 : 0 < cmax c
  --> hs : span 0 c + span 1 c ≤ 16 * span 2 (up c);  ho : ∀ s < 2, ∀ k < span s c, own s (off s c + k) = c
  obtain ⟨z0, t7, -⟩ := F.2.2.2.2.1 _ hr
  --> z0 : 0 < rz_r (up c);  t7 : rlist (up c) < 15
  have hv := valid F _ t7
  --> hv : Valid (rlist (up c))
  replace y0 : 0 < (cz c).re := y0
  replace z0 : 0 < (rz (up c)).re := z0
  have D : Is (gap_r c) (gap_i c) (cz c + conj (rz (up c))) := by simp [Is, gap_r, gap_i, cz, rz, sub_eq_add_neg]
  have B : Is (CB_r c) (CB_i c) ((cz c - rz (up c)) / _) := Is.div ⟨rfl, rfl⟩ D
  --> B : Is (CB_r c) (CB_i c) ((cz c - rz (up c)) / (cz c + (starRingEnd ℂ) (rz (up c))))
  have P : Is (CP_r c) (CP_i c) ((conj (rz (up c)) - conj (cz c)) / _) := Is.div ⟨rfl, by simp [cz, rz]; ring⟩ D
  --> P : Is (CP_r c) (CP_i c) (((starRingEnd ℂ) (rz (up c)) - (starRingEnd ℂ) (cz c)) / (cz c + (starRingEnd ℂ) (rz (up c))))
  have Q : Is (CQ_r c) (CQ_i c) ((rz (up c) + conj (rz (up c))) * (cz c + conj (cz c)) / _) :=
    Is.div ⟨by simp [cz, rz]; ring, by simp⟩ (D.mul D)
  --> Q : Is (CQ_r c) (CQ_i c) ((rz (up c) + (starRingEnd ℂ) (rz (up c))) * (cz c + (starRingEnd ℂ) (cz c)) / ((cz c + (starRingEnd ℂ) (rz (up c))) * (cz c + (starRingEnd ℂ) (rz (up c)))))
  have Y : Is (CY_r c) (CY_i c) (pw ((cz c + conj (rz (up c))) / (cz c + conj (cz c)))) :=
    (Is.pw (x := 1) ⟨rfl, rfl⟩ (D.sdiv _)).eq (by rw [one_mul, Complex.add_conj]; /-> ⊢ pw ((cz c + (starRingEnd ℂ) (rz (up c))) / ↑(2 * cz_r c)) = pw ((cz c + (starRingEnd ℂ) (rz (up c))) / ↑(2 * (cz c).re)) -/ rfl)
  rw [B.abs] at hb
  --> hb : ‖(cz c - rz (up c)) / (cz c + (starRingEnd ℂ) (rz (up c)))‖ < 1
  have S := lag_shift hv z0 y0 hb
  have E := cerr.eq_1 c
  --> E : cerr c = cabs (CY_r c) (CY_i c) * (bessel (rlist (up c)) (rz_r (up c)) * (coef (span 0 c) (span 1 c) * cabs (CB_r c) (CB_i c) ^ span 1 c) / (1 - cabs (CB_r c) (CB_i c)) ^ 2 * max 1 (cabs (CQ_r c) (CQ_i c) / (1 - cabs (CB_r c) (CB_i c)) + cabs (CP_r c) (CP_i c)) ^ span 0 c)
  rw [B.abs, P.abs, Q.abs, Y.abs] at E
  generalize (cz c - rz (up c)) / (cz c + conj (rz (up c))) = β at *
  --> β : ℂ;  hb : ‖β‖ < 1;  B : Is (CB_r c) (CB_i c) β
  generalize (conj (rz (up c)) - conj (cz c)) / (cz c + conj (rz (up c))) = p at *
  --> p : ℂ;  P : Is (CP_r c) (CP_i c) p
  --> E : cerr c = ‖pw ((cz c + (starRingEnd ℂ) (rz (up c))) / (cz c + (starRingEnd ℂ) (cz c)))‖ * (bessel (rlist (up c)) (rz_r (up c)) * (coef (span 0 c) (span 1 c) * ‖β‖ ^ span 1 c) / (1 - ‖β‖) ^ 2 * max 1 (‖(rz (up c) + (starRingEnd ℂ) (rz (up c))) * (cz c + (starRingEnd ℂ) (cz c)) / ((cz c + (starRingEnd ℂ) (rz (up c))) * (cz c + (starRingEnd ℂ) (rz (up c))))‖ / (1 - ‖β‖) + ‖p‖) ^ span 0 c)
  generalize (rz (up c) + conj (rz (up c))) * (cz c + conj (cz c)) /
    ((cz c + conj (rz (up c))) * (cz c + conj (rz (up c)))) = q at *
  --> q : ℂ;  Q : Is (CQ_r c) (CQ_i c) q
  --> S : ∀ (k : ℕ), lag (rlist (up c)) (cz c) k = pw ((cz c + (starRingEnd ℂ) (rz (up c))) / (cz c + (starRingEnd ℂ) (cz c))) * ∑ j ∈ range (k + 1), q ^ j * p ^ (k - j) * ↑(k.choose j) * shifted (range (size (rlist (up c)))) (wt (rlist (up c)) (rz (up c))) (pt (rlist (up c)) (rz (up c))) β j
  --> E : cerr c = … * (… * max 1 (‖q‖ / (1 - ‖β‖) + ‖p‖) ^ span 0 c)
  generalize pw ((cz c + conj (rz (up c))) / (cz c + conj (cz c))) = y at *
  --> y : ℂ;  Y : Is (CY_r c) (CY_i c) y;  S : ∀ (k : ℕ), lag (rlist (up c)) (cz c) k = y * …
  --> E : cerr c = ‖y‖ * …
  have pn : ∀ k, (poch k : ℂ) ≠ 0 := fun k => by exact_mod_cast (poch_pos k).ne'
  have fn : ∀ k, (fact k : ℂ) ≠ 0 := fun k => by exact_mod_cast (fact_pos k).ne'
  have TV : ∀ k < span 0 c, Is (TV_r (off 0 c + k)) (TV_i (off 0 c + k))
      (poch k * trunc (lag (rlist (up c)) (rz (up c))) β k (span 1 c)) := fun k hk => by
    --> k : ℕ;  hk : k < span 0 c
    --> ⊢ Is (TV_r (off 0 c + k)) (TV_i (off 0 c + k)) (↑(poch k) * trunc (lag (rlist (up c)) (rz (up c))) β k (span 1 c))
    simp only [TV_r, TV_i, Numerics.pos, ho 0 (by omega) k hk, Nat.add_sub_cancel_left, trunc, mul_sum]
    --> ⊢ Is (∑ x ∈ range (span 1 c), mr (RA_r (up c) (k + x)) (RA_i (up c) (k + x)) (TB_r (off 1 c + x)) (TB_i (off 1 c + x))) (∑ x ∈ range (span 1 c), mi (RA_r (up c) (k + x)) (RA_i (up c) (k + x)) (TB_r (off 1 c + x)) (TB_i (off 1 c + x))) (∑ i ∈ range (span 1 c), ↑(poch k) * (↑(coef k i) * (β ^ i * lag (rlist (up c)) (rz (up c)) (k + i))))
    refine Is.sum fun i hi => ?_
    --> i : ℕ;  hi : i ∈ range (span 1 c)
    --> ⊢ Is (mr (RA_r (up c) (k + i)) (RA_i (up c) (k + i)) (TB_r (off 1 c + i)) (TB_i (off 1 c + i))) (mi (RA_r (up c) (k + i)) (RA_i (up c) (k + i)) (TB_r (off 1 c + i)) (TB_i (off 1 c + i))) (↑(poch k) * …)
    rw [mem_range] at hi
    --> hi : i < span 1 c
    simp only [TB_r, TB_i, Numerics.pos, ho 1 (by omega) i hi, Nat.add_sub_cancel_left]
    --> ⊢ Is (mr (RA_r (up c) (k + i)) (RA_i (up c) (k + i)) (cp1 i (CB_r c) (CB_i c) / fact i) (sp1 i (CB_r c) (CB_i c) / fact i)) (mi (RA_r (up c) (k + i)) (RA_i (up c) (k + i)) (cp1 i (CB_r c) (CB_i c) / fact i) (sp1 i (CB_r c) (CB_i c) / fact i)) …
    refine ((root_is F hr (by omega)).mul ((B.pow i).sdiv _)).eq ?_
    --> ⊢ ↑(poch (k + i)) * … * (β ^ i / ↑(fact i)) = ↑(poch k) * (↑(coef k i) * (β ^ i * lag (rlist (up c)) (rz (up c)) (k + i)))
    have := pn k
    --> this : ↑(poch k) ≠ 0
    rw [coef]; push_cast; /-> ⊢ … = ↑(poch k) * (↑(poch (k + i)) / (↑(poch k) * ↑(fact i)) * …) -/ field_simp
  have T : ∀ k < span 0 c, tab c k = y * ∑ j ∈ range (k + 1),
      q ^ j * p ^ (k - j) * k.choose j * trunc (lag (rlist (up c)) (rz (up c))) β j (span 1 c) := fun k hk => by
    --> k : ℕ;  hk : k < span 0 c
    --> ⊢ tab c k = y * ∑ j ∈ range (k + 1), q ^ j * p ^ (k - j) * ↑(k.choose j) * trunc (lag (rlist (up c)) (rz (up c))) β j (span 1 c)
    have I : Is (TA_r (off 0 c + k)) (TA_i (off 0 c + k)) ((poch k * fact k : ℝ) * ∑ j ∈ range (k + 1),
        scal j * (y * (poch j * trunc (lag (rlist (up c)) (rz (up c))) β j (span 1 c)) * q ^ j) * (p ^ (k - j) / fact (k - j))) := by
      simp only [TA_r, TA_i, Numerics.pos, ho 0 (by omega) k hk, Nat.add_sub_cancel_left]
      --> ⊢ Is (poch k * fact k * ∑ x ∈ range (k + 1), mr (TS_r (off 0 c + x)) (TS_i (off 0 c + x)) (TP_r (off 0 c + (k - x))) (TP_i (off 0 c + (k - x)))) (poch k * fact k * ∑ x ∈ range (k + 1), mi (TS_r (off 0 c + x)) (TS_i (off 0 c + x)) (TP_r (off 0 c + (k - x))) (TP_i (off 0 c + (k - x)))) …
      refine Is.smul (Is.sum fun j hj => ?_) _
      --> j : ℕ;  hj : j ∈ range (k + 1)
      --> ⊢ Is (mr (TS_r (off 0 c + j)) (TS_i (off 0 c + j)) (TP_r (off 0 c + (k - j))) (TP_i (off 0 c + (k - j)))) (mi (TS_r (off 0 c + j)) (TS_i (off 0 c + j)) (TP_r (off 0 c + (k - j))) (TP_i (off 0 c + (k - j)))) (… * (p ^ (k - j) / ↑(fact (k - j))))
      rw [mem_range] at hj
      --> hj : j < k + 1
      simp only [TS_r, TS_i, TP_r, TP_i, Numerics.pos, ho 0 (by omega) j (by omega), ho 0 (by omega) (k - j) (by omega),
        Nat.add_sub_cancel_left]
      exact ((Q.cpw (Y.mul (TV j (by omega))) j).smul _).mul ((P.pow _).sdiv _)
    rw [tab, show TA (off 0 c + k) = _ from Complex.ext I.1 I.2, mul_sum, mul_sum, sum_div]
    --> ⊢ ∑ i ∈ range (k + 1), ↑(poch k * fact k) * (↑(scal i) * (y * (↑(poch i) * trunc (lag (rlist (up c)) (rz (up c))) β i (span 1 c)) * q ^ i) * (p ^ (k - i) / ↑(fact (k - i)))) / ↑(poch k) = ∑ i ∈ range (k + 1), y * (q ^ i * p ^ (k - i) * ↑(k.choose i) * trunc (lag (rlist (up c)) (rz (up c))) β i (span 1 c))
    refine sum_congr rfl fun j hj => ?_
    --> j : ℕ;  hj : j ∈ range (k + 1)
    --> ⊢ ↑(poch k * fact k) * (↑(scal j) * (y * (↑(poch j) * trunc (lag (rlist (up c)) (rz (up c))) β j (span 1 c)) * q ^ j) * (p ^ (k - j) / ↑(fact (k - j)))) / ↑(poch k) = y * (q ^ j * p ^ (k - j) * ↑(k.choose j) * trunc (lag (rlist (up c)) (rz (up c))) β j (span 1 c))
    have := pn k; have := pn j
    --> this✝ : ↑(poch k) ≠ 0;  this : ↑(poch j) ≠ 0
    rw [Nat.cast_choose ℂ (mem_range_succ_iff.1 hj)]
    --> ⊢ … = y * (q ^ j * p ^ (k - j) * (↑k.factorial / (↑j.factorial * ↑(k - j).factorial)) * …)
    simp only [scal, fact]; push_cast; /-> ⊢ ↑(poch k) * ↑k.factorial * (1 / (↑(poch j) * ↑j.factorial) * … * (p ^ (k - j) / ↑(k - j).factorial)) / ↑(poch k) = … -/ field_simp
  have M := hv.bessel z0
  --> M : ∀ (k : ℕ), ‖lag (rlist (up c)) (rz (up c)) k‖ ≤ bessel (rlist (up c)) (rz (up c)).re
  have M0 : 0 ≤ bessel (rlist (up c)) (rz_r (up c)) := (norm_nonneg _).trans (M 0)
  have b0 : 0 < 1 - ‖β‖ := by linarith
  have c0 := (coef_pos (span 0 c) (span 1 c)).le
  --> c0 : 0 ≤ coef (span 0 c) (span 1 c)
  have e0 : 0 ≤ cerr c := by rw [E]; /-> ⊢ 0 ≤ ‖y‖ * (bessel (rlist (up c)) (rz_r (up c)) * (coef (span 0 c) (span 1 c) * ‖β‖ ^ span 1 c) / (1 - ‖β‖) ^ 2 * max 1 (‖q‖ / (1 - ‖β‖) + ‖p‖) ^ span 0 c) -/ positivity
  have C : ∀ k < span 0 c, ‖lag (rlist (up c)) (cz c) k - tab c k‖ ≤ cerr c := fun k hk => by
    --> k : ℕ;  hk : k < span 0 c  ⊢ ‖lag (rlist (up c)) (cz c) k - tab c k‖ ≤ cerr c
    rw [S, T k hk, ← mul_sub, ← sum_sub_distrib, norm_mul, E]
    gcongr
    --> ⊢ ‖∑ x ∈ range (k + 1), (q ^ x * p ^ (k - x) * ↑(k.choose x) * shifted (range (size (rlist (up c)))) (wt (rlist (up c)) (rz (up c))) (pt (rlist (up c)) (rz (up c))) β x - q ^ x * p ^ (k - x) * ↑(k.choose x) * trunc (lag (rlist (up c)) (rz (up c))) β x (span 1 c))‖ ≤ bessel (rlist (up c)) (rz_r (up c)) * (coef (span 0 c) (span 1 c) * ‖β‖ ^ span 1 c) / (1 - ‖β‖) ^ 2 * max 1 (‖q‖ / (1 - ‖β‖) + ‖p‖) ^ span 0 c
    grw [← pow_le_pow_right₀ (le_max_left _ _) hk.le, ← le_max_right]
    --> ⊢ … ≤ … * (‖q‖ / (1 - ‖β‖) + ‖p‖) ^ k
    rw [add_pow, mul_sum]
    --> ⊢ … ≤ ∑ i ∈ range (k + 1), … * ((‖q‖ / (1 - ‖β‖)) ^ i * ‖p‖ ^ (k - i) * ↑(k.choose i))
    refine norm_sum_le_of_le _ fun j hj => ?_
    --> j : ℕ;  hj : j ∈ range (k + 1)
    --> ⊢ ‖q ^ j * p ^ (k - j) * ↑(k.choose j) * shifted (range (size (rlist (up c)))) (wt (rlist (up c)) (rz (up c))) (pt (rlist (up c)) (rz (up c))) β j - q ^ j * p ^ (k - j) * ↑(k.choose j) * trunc (lag (rlist (up c)) (rz (up c))) β j (span 1 c)‖ ≤ … * ((‖q‖ / (1 - ‖β‖)) ^ j * ‖p‖ ^ (k - j) * ↑(k.choose j))
    rw [mem_range] at hj
    --> hj : j < k + 1
    have h1 := shifted_tail (u := pt (rlist (up c)) (rz (up c))) (fun e he => (mob_lt z0 (hv.pos e he)).le) hb M j (span 1 c)
    --> h1 : ‖shifted (range (size (rlist (up c)))) (wt (rlist (up c)) (rz (up c))) (pt (rlist (up c)) (rz (up c))) β j - ∑ i ∈ range (span 1 c), ↑(coef j i) * (β ^ i * moment (range (size (rlist (up c)))) (wt (rlist (up c)) (rz (up c))) (pt (rlist (up c)) (rz (up c))) (j + i))‖ ≤ bessel (rlist (up c)) (rz (up c)).re * (coef j (span 1 c) * ‖β‖ ^ span 1 c) / (1 - ‖β‖) ^ (j + 2)
    rw [show (rz (up c)).re = rz_r (up c) from rfl] at h1
    --> h1 : … ≤ bessel (rlist (up c)) (rz_r (up c)) * … / (1 - ‖β‖) ^ (j + 2)
    grw [coef_mono (by omega : j ≤ span 0 c)] at h1
    --> h1 : … ≤ bessel (rlist (up c)) (rz_r (up c)) * (coef (span 0 c) (span 1 c) * ‖β‖ ^ span 1 c) / (1 - ‖β‖) ^ (j + 2)
    rw [← mul_sub, norm_mul, trunc]
    --> ⊢ ‖q ^ j * p ^ (k - j) * ↑(k.choose j)‖ * ‖… - ∑ i ∈ range (span 1 c), ↑(coef j i) * (β ^ i * lag (rlist (up c)) (rz (up c)) (j + i))‖ ≤ …
    grw [h1]
    --> ⊢ … * (… / (1 - ‖β‖) ^ (j + 2)) ≤ bessel (rlist (up c)) (rz_r (up c)) * (coef (span 0 c) (span 1 c) * ‖β‖ ^ span 1 c) / (1 - ‖β‖) ^ 2 * …
    apply le_of_eq
    --> ⊢ ‖q ^ j * p ^ (k - j) * ↑(k.choose j)‖ * (bessel (rlist (up c)) (rz_r (up c)) * (coef (span 0 c) (span 1 c) * ‖β‖ ^ span 1 c) / (1 - ‖β‖) ^ (j + 2)) = bessel (rlist (up c)) (rz_r (up c)) * (coef (span 0 c) (span 1 c) * ‖β‖ ^ span 1 c) / (1 - ‖β‖) ^ 2 * ((‖q‖ / (1 - ‖β‖)) ^ j * ‖p‖ ^ (k - j) * ↑(k.choose j))
    simp only [norm_mul, norm_pow, Complex.norm_natCast, div_pow, pow_add]; /-> ⊢ ‖q‖ ^ j * ‖p‖ ^ (k - j) * ↑(k.choose j) * (… / ((1 - ‖β‖) ^ j * (1 - ‖β‖) ^ 2)) = … * (‖q‖ ^ j / (1 - ‖β‖) ^ j * ‖p‖ ^ (k - j) * ↑(k.choose j)) -/ field_simp
  refine ⟨y0, fun e he => (mob_lt y0 (hv.pos e he)).le, div_nonneg e0 m0.le,
    fun k => (hv.bessel y0 k).trans (le_add_of_nonneg_right e0), fun k hk => ?_, fun k hk => ?_⟩
  --> k : ℕ;  hk : k < span 0 c  ⊢ ‖tab c k‖ ≤ cmax c
  · have := norm_sub_le_of_le (hv.bessel y0 k) (C k hk)
    --> this : ‖lag (rlist (up c)) (cz c) k - (lag (rlist (up c)) (cz c) k - tab c k)‖ ≤ bessel (rlist (up c)) (cz c).re + cerr c
    rwa [sub_sub_cancel] at this
  --> k : ℕ;  hk : k < span 0 c
  --> ⊢ ‖moment (range (size (rlist (up c)))) (wt (rlist (up c)) (cz c)) (pt (rlist (up c)) (cz c)) k - tab c k‖ ≤ cmax c * eta c
  · rw [eta, mul_div_cancel₀ _ m0.ne']; /-> ⊢ … ≤ cerr c -/ exact C k hk

end V
end

/-! `phi`, `psi` and the functions built on them are accurate to within their tolerance. -/
noncomputable section
namespace V
open Numerics Finset ComplexConjugate

lemma f_tar (j) : TA_r j = (TA j).re := by rw [TA]
lemma f_tai (j) : TA_i j = (TA j).im := by rw [TA]

lemma f_horner {k c : ℕ} (hk : k ≤ span 0 c) (b x v : ℂ) :
    horner k c b.re b.im x.re x.im v.re v.im = (v * (x * b ^ k + trunc (tab c) b 0 k)).re := by
  induction k generalizing x with
  --> hk : 0 ≤ span 0 c
  --> ⊢ horner 0 c b.re b.im x.re x.im v.re v.im = (v * (x * b ^ 0 + trunc (tab c) b 0 0)).re
  | zero => rw [horner, if_pos rfl, f_mr]; /-> ⊢ (v * x).re = (v * (x * b ^ 0 + trunc (tab c) b 0 0)).re -/ simp [trunc]
  | succ k ih =>
    --> ih : k ≤ span 0 c → ∀ (x : ℂ), horner k c b.re b.im x.re x.im v.re v.im = (v * (x * b ^ k + trunc (tab c) b 0 k)).re
    --> hk : k + 1 ≤ span 0 c
    --> ⊢ horner (k + 1) c b.re b.im x.re x.im v.re v.im = (v * (x * b ^ (k + 1) + trunc (tab c) b 0 (k + 1))).re
    rw [horner, if_neg (by omega), Nat.add_sub_cancel, TH_r, TH_i, if_pos (by omega), if_pos (by omega)]
    --> ⊢ horner k c b.re b.im (mr x.re x.im b.re b.im + TA_r (off 0 c + k) / fact k) (mi x.re x.im b.re b.im + TA_i (off 0 c + k) / fact k) v.re v.im = …
    cfold [f_tar, f_tai, ← Complex.div_ofReal_re, ← Complex.div_ofReal_im]
    --> ⊢ horner k c b.re b.im (x * b + TA (off 0 c + k) / ↑(fact k)).re (x * b + TA (off 0 c + k) / ↑(fact k)).im v.re v.im = …
    rw [ih (by omega), trunc, trunc, sum_range_succ]
    --> ⊢ (v * (… * b ^ k + ∑ i ∈ range k, ↑(coef 0 i) * (b ^ i * tab c (0 + i)))).re = (v * (x * b ^ (k + 1) + (∑ x ∈ range k, ↑(coef 0 x) * (b ^ x * tab c (0 + x)) + ↑(coef 0 k) * (b ^ k * tab c (0 + k))))).re
    have : (poch k : ℂ) ≠ 0 := by exact_mod_cast (poch_pos k).ne'
    have : (coef 0 k : ℂ) * tab c (0 + k) = TA (off 0 c + k) / fact k := by
      rw [coef, tab, zero_add, poch_zero]; push_cast; /-> ⊢ ↑(poch k) / (1 * ↑(fact k)) * (TA (off 0 c + k) / ↑(poch k)) = TA (off 0 c + k) / ↑(fact k) -/ field_simp
    rw [← this]; congr 1; /-> ⊢ v * ((x * b + ↑(coef 0 k) * tab c (0 + k)) * b ^ k + …) = v * … -/ ring

variable {t : ℕ} {tol : ℝ}

lemma phi2_err (F : Facts) (h : Valid t) (t0 : 0 ≤ tol) (c : ℕ) {z x : ℂ} (hz : 0 ≤ z.re) (hx : 0 < x.re) (w b v : ℂ)
    (hb : b = 1 - (cz c + conj (cz c)) / (z + conj (cz c))) (hv : v = w * pw (x * (z + conj (cz c)))) :
    |(w * pw x * Phi t z).re - phi2 t c z.re z.im w.re w.im x.re x.im b.re b.im v.re v.im tol| ≤ tol := by
  simp only [phi2, f_abs]
  generalize Numerics.degree _ _ _ _ = m
  --> m : ℕ
  --> ⊢ |(w * pw x * Phi t z).re - if c < ncell ∧ rlist (up c) = t ∧ m ≤ span 0 c ∧ ‖b‖ < 1 ∧ (|v.re| + |v.im|) * cmax c / (1 - ‖b‖) ^ 2 * (cf0 m * ‖b‖ ^ m + eta c) < tol then horner m c b.re b.im 0 0 v.re v.im else direct t z.re z.im (rpw w.re w.im x.re x.im) (ipw w.re w.im x.re x.im)| ≤ tol
  split_ifs with H
  --> H : c < ncell ∧ rlist (up c) = t ∧ m ≤ span 0 c ∧ ‖b‖ < 1 ∧ (|v.re| + |v.im|) * cmax c / (1 - ‖b‖) ^ 2 * (cf0 m * ‖b‖ ^ m + eta c) < tol
  --> ⊢ |(w * pw x * Phi t z).re - horner m c b.re b.im 0 0 v.re v.im| ≤ tol
  · obtain ⟨hc, rfl, hm, b1, he⟩ := H
    --> hc : c < ncell;  h : Valid (rlist (up c));  hm : m ≤ span 0 c;  b1 : ‖b‖ < 1
    --> he : (|v.re| + |v.im|) * cmax c / (1 - ‖b‖) ^ 2 * (cf0 m * ‖b‖ ^ m + eta c) < tol
    --> ⊢ |(w * pw x * Phi (rlist (up c)) z).re - horner m c b.re b.im 0 0 v.re v.im| ≤ tol
    obtain ⟨c0, N⟩ := cell F hc
    --> c0 : 0 < (cz c).re
    --> N : Near (range (size (rlist (up c)))) (wt (rlist (up c)) (cz c)) (pt (rlist (up c)) (cz c)) (tab c) (span 0 c) (cmax c) (eta c)
    have E := N.err b1 (n := 0) (m := m) (by omega)
    --> E : ‖shifted (range (size (rlist (up c)))) (wt (rlist (up c)) (cz c)) (pt (rlist (up c)) (cz c)) b 0 - trunc (tab c) b 0 m‖ ≤ cmax c * (coef 0 m * ‖b‖ ^ m + eta c) / (1 - ‖b‖) ^ (0 + 2)
    have e : w * pw x * Phi (rlist (up c)) z = v * shifted (range (size (rlist (up c)))) (wt (rlist (up c)) (cz c)) (pt (rlist (up c)) (cz c)) b 0 := by
      simp only [Phi, shifted, mul_sum]
      --> ⊢ ∑ i ∈ range (size (rlist (up c))), w * pw x * (co (rlist (up c)) i * pw (ex (rlist (up c)) i + z)) = ∑ i ∈ range (size (rlist (up c))), v * (wt (rlist (up c)) (cz c) i * pw (1 - b * pt (rlist (up c)) (cz c) i) * (pt (rlist (up c)) (cz c) i / (1 - b * pt (rlist (up c)) (cz c) i)) ^ 0)
      refine sum_congr rfl fun e he => ?_
      --> e : ℕ;  he : e ∈ range (size (rlist (up c)))
      --> ⊢ w * pw x * (co (rlist (up c)) e * pw (ex (rlist (up c)) e + z)) = v * (wt (rlist (up c)) (cz c) e * pw (1 - b * pt (rlist (up c)) (cz c) e) * (pt (rlist (up c)) (cz c) e / (1 - b * pt (rlist (up c)) (cz c) e)) ^ 0)
      rw [pw_recentre c0 (h.pos e he) hz hb b1, hv, pw_mul hx (add_conj_pos hz c0), wt, pt]; ring
    have := f_horner hm b 0 v
    --> this : horner m c b.re b.im (Complex.re 0) (Complex.im 0) v.re v.im = (v * (0 * b ^ m + trunc (tab c) b 0 m)).re
    rw [Complex.zero_re, Complex.zero_im, zero_mul, zero_add] at this
    --> this : horner m c b.re b.im 0 0 v.re v.im = (v * trunc (tab c) b 0 m).re
    rw [this, e, ← Complex.sub_re, ← mul_sub]
    --> ⊢ |(v * (shifted (range (size (rlist (up c)))) (wt (rlist (up c)) (cz c)) (pt (rlist (up c)) (cz c)) b 0 - trunc (tab c) b 0 m)).re| ≤ tol
    exact (Complex.abs_re_le_norm _).trans ((norm_mul_le_of_le (Complex.norm_le_abs_re_add_abs_im v) E).trans
      (le_of_eq_of_le (by rw [cf0]; ring) he.le))
  --> H : ¬(c < ncell ∧ rlist (up c) = t ∧ m ≤ span 0 c ∧ ‖b‖ < 1 ∧ (|v.re| + |v.im|) * cmax c / (1 - ‖b‖) ^ 2 * (cf0 m * ‖b‖ ^ m + eta c) < tol)
  --> ⊢ |(w * pw x * Phi t z).re - direct t z.re z.im (rpw w.re w.im x.re x.im) (ipw w.re w.im x.re x.im)| ≤ tol
  · rwa [f_rpw, f_ipw, f_direct, sub_self, abs_zero]

lemma phi_err (F : Facts) (h : Valid t) (t0 : 0 ≤ tol) {z x : ℂ} (hz : 0 ≤ z.re) (hx : 0 < x.re) (w : ℂ) :
    |(w * pw x * Phi t z).re - phi t z.re z.im w.re w.im x.re x.im tol| ≤ tol := by
  simp only [phi]
  --> ⊢ |(w * pw x * Phi t z).re - phi1 t (find 99 (top t) z.re z.im) z.re z.im w.re w.im x.re x.im (z.re + cz_r (find 99 (top t) z.re z.im)) (z.im - cz_i (find 99 (top t) z.re z.im)) tol| ≤ tol
  generalize find _ _ _ _ = c
  --> c : ℕ
  --> ⊢ |(w * pw x * Phi t z).re - phi1 t c z.re z.im w.re w.im x.re x.im (z.re + cz_r c) (z.im - cz_i c) tol| ≤ tol
  have H := phi2_err F h t0 c hz hx w _ _ rfl rfl
  --> H : |(w * pw x * Phi t z).re - phi2 t c z.re z.im w.re w.im x.re x.im (1 - (cz c + (starRingEnd ℂ) (cz c)) / (z + (starRingEnd ℂ) (cz c))).re (1 - (cz c + (starRingEnd ℂ) (cz c)) / (z + (starRingEnd ℂ) (cz c))).im (w * pw (x * (z + (starRingEnd ℂ) (cz c)))).re (w * pw (x * (z + (starRingEnd ℂ) (cz c)))).im tol| ≤ tol
  rw [show z.re + cz_r c = (z + conj (cz c)).re from rfl, show z.im - cz_i c = (z + conj (cz c)).im from rfl]
  --> ⊢ |(w * pw x * Phi t z).re - phi1 t c z.re z.im w.re w.im x.re x.im (z + (starRingEnd ℂ) (cz c)).re (z + (starRingEnd ℂ) (cz c)).im tol| ≤ tol
  generalize z + conj (cz c) = d at *
  --> d : ℂ
  --> H : |(w * pw x * Phi t z).re - phi2 t c z.re z.im w.re w.im x.re x.im (1 - (cz c + (starRingEnd ℂ) (cz c)) / d).re (1 - (cz c + (starRingEnd ℂ) (cz c)) / d).im (w * pw (x * d)).re (w * pw (x * d)).im tol| ≤ tol
  --> ⊢ |(w * pw x * Phi t z).re - phi1 t c z.re z.im w.re w.im x.re x.im d.re d.im tol| ≤ tol
  simp only [phi1, ← norm_mul_self, f_abs, f_pre, f_pim, f_mr, f_mi]
  --> ⊢ |(w * pw x * Phi t z).re - phi2 t c z.re z.im w.re w.im x.re x.im (1 - 2 * cz_r c / (‖d‖ * ‖d‖) * d.re) (2 * cz_r c / (‖d‖ * ‖d‖) * d.im) (w * pw (x * d)).re (w * pw (x * d)).im tol| ≤ tol
  have e1 : 1 - 2 * cz_r c / (‖d‖ * ‖d‖) * d.re = (1 - (cz c + conj (cz c)) / d).re := by
    simp [Complex.div_re, cz, Complex.norm_mul_self_eq_normSq]; /-> ⊢ 2 * cz_r c / Complex.normSq d * d.re = (cz_r c + cz_r c) * d.re / Complex.normSq d -/ ring
  have e2 : 2 * cz_r c / (‖d‖ * ‖d‖) * d.im = (1 - (cz c + conj (cz c)) / d).im := by
    simp [Complex.div_im, cz, Complex.norm_mul_self_eq_normSq]; /-> ⊢ 2 * cz_r c / Complex.normSq d * d.im = (cz_r c + cz_r c) * d.im / Complex.normSq d -/ ring
  rwa [e1, e2]

def Psi (t : ℕ) (J : ℂ → ℂ → ℂ) : ℂ :=
  ∑ e ∈ range (size t), ∑ f ∈ range (size t), co t e * co t f * J (ex t e) (ex t f)

lemma sum_err {n : ℕ} {a b : ℕ → ℝ} {x : ℝ} (h : ∀ i ∈ range n, |a i - b i| ≤ x) :
    |∑ i ∈ range n, a i - ∑ i ∈ range n, b i| ≤ n * x := by
  rw [← sum_sub_distrib]
  exact (abs_sum_le_sum_abs _ _).trans ((sum_le_sum h).trans_eq (by simp))

/-- Applies a function to the exponents of a sum. -/
def onto (t : ℕ) (φ : ℂ → ℂ) : ℂ := ∑ i ∈ range (size t), co t i * φ (ex t i)

lemma psi_over (t : ℕ) (J : ℂ → ℂ → ℂ) : Psi t J = onto t fun e => onto t (J e) := by
  simp only [Psi, onto, mul_sum, mul_assoc]

lemma over_four (F : Facts) (φ : ℂ → ℂ) : onto 4 φ = onto 1 φ + 3 * onto 5 φ := by
  have H : ∀ j < 8, onto (dest j) φ = wa j * onto (Numerics.first j) φ + wb j * onto (other j) φ := fun j hj => by
    --> j : ℕ;  hj : j < 8  ⊢ onto (dest j) φ = ↑(wa j) * onto (first j) φ + ↑(wb j) * onto (other j) φ
    obtain ⟨h1, h2, h3⟩ := F.2.1 j hj
    --> h1 : size (dest j) = size (first j) + size (other j)
    --> h2 : ∀ i < size (first j), ex_r (dest j) i = ex_r (first j) i ∧ ex_i (dest j) i = ex_i (first j) i ∧ co_r (dest j) i = wa j * co_r (first j) i ∧ co_i (dest j) i = wa j * co_i (first j) i
    --> h3 : ∀ i < size (other j), ex_r (dest j) (size (first j) + i) = ex_r (other j) i ∧ ex_i (dest j) (size (first j) + i) = ex_i (other j) i ∧ co_r (dest j) (size (first j) + i) = wb j * co_r (other j) i ∧ co_i (dest j) (size (first j) + i) = wb j * co_i (other j) i
    simp only [onto, h1, sum_range_add, mul_sum, ← mul_assoc]
    --> ⊢ ∑ x ∈ range (size (first j)), co (dest j) x * φ (ex (dest j) x) + ∑ x ∈ range (size (other j)), co (dest j) (size (first j) + x) * φ (ex (dest j) (size (first j) + x)) = ∑ x ∈ range (size (first j)), ↑(wa j) * co (first j) x * φ (ex (first j) x) + ∑ x ∈ range (size (other j)), ↑(wb j) * co (other j) x * φ (ex (other j) x)
    congr 1 <;> refine sum_congr rfl fun i hi => ?_
    --> i : ℕ;  hi : i ∈ range (size (first j))
    --> ⊢ co (dest j) i * φ (ex (dest j) i) = ↑(wa j) * co (first j) i * φ (ex (first j) i)
    · obtain ⟨a, b, c, d⟩ := h2 i (mem_range.1 hi)
      --> a : ex_r (dest j) i = ex_r (first j) i;  b : ex_i (dest j) i = ex_i (first j) i
      --> c : co_r (dest j) i = wa j * co_r (first j) i;  d : co_i (dest j) i = wa j * co_i (first j) i
      simp only [ex, co, a, b, c, d, Complex.ofReal_mul']
    --> i : ℕ;  hi : i ∈ range (size (other j))
    --> ⊢ co (dest j) (size (first j) + i) * φ (ex (dest j) (size (first j) + i)) = ↑(wb j) * co (other j) i * φ (ex (other j) i)
    · obtain ⟨a, b, c, d⟩ := h3 i (mem_range.1 hi)
      --> a : ex_r (dest j) (size (first j) + i) = ex_r (other j) i
      --> b : ex_i (dest j) (size (first j) + i) = ex_i (other j) i
      --> c : co_r (dest j) (size (first j) + i) = wb j * co_r (other j) i
      --> d : co_i (dest j) (size (first j) + i) = wb j * co_i (other j) i
      simp only [ex, co, a, b, c, d, Complex.ofReal_mul']
  have a := H 0 (by omega)
  --> a : onto (dest 0) φ = ↑(wa 0) * onto (first 0) φ + ↑(wb 0) * onto (other 0) φ
  have b := H 1 (by omega)
  --> b : onto (dest 1) φ = ↑(wa 1) * onto (first 1) φ + ↑(wb 1) * onto (other 1) φ
  norm_num [wa, wb, other, dest, Numerics.first] at a b
  --> a : onto 4 φ = 3 * onto 0 φ + -(2 * onto 1 φ);  b : onto 5 φ = onto 0 φ + -onto 1 φ
  linear_combination a - 3 * b

lemma termwise_err (F : Facts) {l : ℕ} (hl : Valid l) (h : Valid t) (t0 : 0 ≤ tol) {A B C : ℂ} (H : PD A B C) (w : ℂ) :
    |(w * onto l fun e => onto t (J2 A B C e)).re - termwise l t A.re A.im B.re B.im C.re C.im w.re w.im tol| ≤ tol := by
  cfold [termwise, Numerics.single]
  --> ⊢ |… - ∑ e ∈ range (size l), phi t (B - C / (ex l e + A)).re (B - C / (ex l e + A)).im (w * co l e).re (w * co l e).im (ex l e + A).re (ex l e + A).im (tol / ↑(size l))| ≤ tol
  rw [onto, mul_sum, Complex.re_sum]
  --> ⊢ |∑ i ∈ range (size l), (w * (co l i * onto t (J2 A B C (ex l i)))).re - …| ≤ tol
  refine (sum_err (x := tol / size l) fun e he => ?_).trans ?_
  --> e : ℕ;  he : e ∈ range (size l)
  --> ⊢ |(w * (co l e * onto t (J2 A B C (ex l e)))).re - …| ≤ tol / ↑(size l)
  · convert phi_err F h (tol := tol / size l) (by positivity) (H.ab _ (hl.pos e he)) (add_pos' (hl.pos e he) H.a) (w * co l e) using 4
    --> ⊢ w * (co l e * onto t (J2 A B C (ex l e))) = w * co l e * pw (ex l e + A) * Phi t (B - C / (ex l e + A))
    simp only [onto, Phi, J2, mul_sum]; /-> ⊢ ∑ i ∈ range (size t), w * (co l e * (co t i * (pw (ex l e + A) * pw (ex t i + (B - C / (ex l e + A)))))) = ∑ i ∈ range (size t), w * co l e * pw (ex l e + A) * (co t i * pw (ex t i + (B - C / (ex l e + A)))) -/ exact sum_congr rfl fun _ _ => by ring
  --> ⊢ ↑(size l) * (tol / ↑(size l)) ≤ tol
  · rw [mul_div_left_comm]; /-> ⊢ tol * (↑(size l) / ↑(size l)) ≤ tol -/ exact mul_le_of_le_one_right t0 (div_self_le_one _)

lemma singles_err (F : Facts) (h : Valid t) (t0 : 0 ≤ tol) {A B C : ℂ} (H : PD A B C) (w : ℂ) :
    |(w * Psi t (J2 A B C)).re - singles t A.re A.im B.re B.im C.re C.im w.re w.im tol| ≤ tol := by
  rw [psi_over]; /-> ⊢ |(w * onto t fun e => onto t (J2 A B C e)).re - singles t A.re A.im B.re B.im C.re C.im w.re w.im tol| ≤ tol -/ exact termwise_err F h h t0 H w

lemma terms_le (m n a b c : ℕ) : terms m n a b c ≤ m := by
  have h : ∀ m, Numerics.refine m n a b c ≤ m := fun m => min_le_left _ _
  exact (h _).trans ((h _).trans ((h _).trans (h _)))

lemma f_join (g : ℂ) (s s' : Finset ℕ) (a b c d : ℕ → ℂ) :
    Numerics.join g.re g.im (∑ i ∈ s, (a i).re * (b i).re) (∑ i ∈ s, (a i).im * (b i).im)
      (∑ i ∈ s, ((a i).re + (a i).im) * ((b i).re + (b i).im)) (∑ i ∈ s', (c i).re * (d i).re)
      (∑ i ∈ s', (c i).im * (d i).im) (∑ i ∈ s', ((c i).re + (c i).im) * ((d i).re + (d i).im))
    = (g * ((∑ i ∈ s, a i * b i) * ∑ i ∈ s', c i * d i)).re := by
  simp only [Numerics.join, mr, mi, Complex.mul_re, Complex.mul_im, Complex.re_sum, Complex.im_sum, add_mul, mul_add,
    sum_add_distrib, sum_sub_distrib]
  ring

lemma f_sval (c1 c2 : ℕ) (a b g v : ℂ) (n0 x1 x2 lw lg la lb : ℕ) :
    sval (off 0 c1) (off 0 c2) a.re a.im b.re b.im g.re g.im v.re v.im n0 x1 x2 lw lg la lb =
    (v * ∑ n ∈ range n0, (coef 0 n : ℂ) * (g ^ n * (trunc (tab c1) a n (terms x1 n lw lg la) *
      trunc (tab c2) b n (terms x2 n lw lg lb)))).re := by
  have p : ∀ (x : ℂ) (k i : ℕ), (x ^ k) ^ (i / k) * x ^ (i % k) = x ^ i := fun x k i => by
    --> x : ℂ;  k i : ℕ  ⊢ (x ^ k) ^ (i / k) * x ^ (i % k) = x ^ i
    rw [← pow_mul, ← pow_add, Nat.div_add_mod]
  have pn : ∀ k, (poch k : ℂ) ≠ 0 := fun k => by exact_mod_cast (poch_pos k).ne'
  have q : ∀ c (a : ℂ) n m, ∑ i ∈ range m, TA (off 0 c + (n + i)) * (a ^ i / fact i) = poch n * trunc (tab c) a n m := by
    intro c a n m
    --> c n m : ℕ
    rw [trunc, mul_sum]; refine sum_congr rfl fun i _ => ?_
    --> i : ℕ;  x✝ : i ∈ range m
    --> ⊢ TA (off 0 c + (n + i)) * (a ^ i / ↑(fact i)) = ↑(poch n) * (↑(coef n i) * (a ^ i * tab c (n + i)))
    have := pn n; have := pn (n + i)
    --> this✝ : ↑(poch n) ≠ 0;  this : ↑(poch (n + i)) ≠ 0
    rw [coef, tab]; push_cast; /-> ⊢ … = ↑(poch n) * (↑(poch (n + i)) / (↑(poch n) * ↑(fact i)) * (a ^ i * (TA (off 0 c + (n + i)) / ↑(poch (n + i))))) -/ field_simp
  simp only [sval, TA_s, f_tar, f_tai, f_cp1, f_sp1, f_cpw, f_spw, f_mr, f_mi, ← Complex.div_ofReal_re,
    ← Complex.div_ofReal_im, f_join, mul_assoc v, p, q]
  --> ⊢ ∑ x ∈ range n0, scal x * (v * (g ^ x * (↑(poch x) * trunc (tab c1) a x (terms x1 x lw lg la) * (↑(poch x) * trunc (tab c2) b x (terms x2 x lw lg lb))))).re = …
  rw [mul_sum, Complex.re_sum]
  --> ⊢ … = ∑ i ∈ range n0, (v * (↑(coef 0 i) * (g ^ i * (trunc (tab c1) a i (terms x1 i lw lg la) * trunc (tab c2) b i (terms x2 i lw lg lb))))).re
  refine sum_congr rfl fun n _ => ?_
  --> n : ℕ;  x✝ : n ∈ range n0
  --> ⊢ scal n * (v * (g ^ n * (↑(poch n) * trunc (tab c1) a n (terms x1 n lw lg la) * (↑(poch n) * trunc (tab c2) b n (terms x2 n lw lg lb))))).re = (v * (↑(coef 0 n) * (g ^ n * (trunc (tab c1) a n (terms x1 n lw lg la) * trunc (tab c2) b n (terms x2 n lw lg lb))))).re
  have := pn n
  --> this : ↑(poch n) ≠ 0
  rw [← Complex.re_ofReal_mul, scal, coef, zero_add, poch_zero]; congr 1; push_cast; /-> ⊢ 1 / (↑(poch n) * ↑(fact n)) * … = v * (↑(poch n) / (1 * ↑(fact n)) * …) -/ field_simp

lemma psi2_err (F : Facts) (h : Valid t) (t0 : 0 ≤ tol) (c1 c2 : ℕ) {A B C : ℂ} (H : PD A B C) (w α β γ v P Q D : ℂ)
    (hP : P = A + conj (cz c1)) (hQ : Q = B + conj (cz c2)) (hD : D = P * Q - C)
    (hα : α = 1 - (cz c1 + conj (cz c1)) / D * Q) (hβ : β = 1 - (cz c2 + conj (cz c2)) / D * P)
    (hγ : γ = (cz c1 + conj (cz c1)) / D * ((cz c2 + conj (cz c2)) / D) * C) (hv : v = w * pw D) :
    |(w * Psi t (J2 A B C)).re - psi2 t c1 c2 A.re A.im B.re B.im C.re C.im w.re w.im α.re α.im β.re β.im γ.re γ.im
      v.re v.im tol| ≤ tol := by
  unfold psi2
  extract_lets na nb ng W la lb lg l0 l1 n0 lw
  --> na nb ng W : ℝ;  la lb lg l0 l1 n0 lw : ℕ
  --> ⊢ |(w * Psi t (J2 A B C)).re - psi3 t c1 c2 A.re A.im B.re B.im C.re C.im w.re w.im α.re α.im β.re β.im γ.re γ.im v.re v.im na nb ng W n0 (most n0 lw lg la) (most n0 lw lg lb) lw lg la lb tol| ≤ tol
  clear_value lw n0 l1 l0 lg lb la
  generalize most n0 lw lg la = x1
  --> x1 : ℕ
  --> ⊢ |(w * Psi t (J2 A B C)).re - psi3 t c1 c2 A.re A.im B.re B.im C.re C.im w.re w.im α.re α.im β.re β.im γ.re γ.im v.re v.im na nb ng W n0 x1 (most n0 lw lg lb) lw lg la lb tol| ≤ tol
  generalize most n0 lw lg lb = x2
  --> x2 : ℕ
  --> ⊢ |(w * Psi t (J2 A B C)).re - psi3 t c1 c2 A.re A.im B.re B.im C.re C.im w.re w.im α.re α.im β.re β.im γ.re γ.im v.re v.im na nb ng W n0 x1 x2 lw lg la lb tol| ≤ tol
  unfold psi3
  split_ifs with K
  swap
  --> K : ¬(c1 < ncell ∧ c2 < ncell ∧ rlist (up c1) = t ∧ rlist (up c2) = t ∧ n0 + x1 ≤ span 0 c1 ∧ n0 + x2 ≤ span 0 c2 ∧ na < 1 ∧ nb < 1 ∧ ng < 1 ∧ W * (serr na nb ng n0 x1 x2 lw lg la lb + (cf0 n0 * ng ^ n0 + (eta c1 + eta c2)) / (1 - ng) ^ 2) < tol)
  --> ⊢ |(w * Psi t (J2 A B C)).re - singles t A.re A.im B.re B.im C.re C.im w.re w.im tol| ≤ tol
  · exact singles_err F h t0 H w
  --> K : c1 < ncell ∧ c2 < ncell ∧ rlist (up c1) = t ∧ rlist (up c2) = t ∧ n0 + x1 ≤ span 0 c1 ∧ n0 + x2 ≤ span 0 c2 ∧ na < 1 ∧ nb < 1 ∧ ng < 1 ∧ W * (serr na nb ng n0 x1 x2 lw lg la lb + (cf0 n0 * ng ^ n0 + (eta c1 + eta c2)) / (1 - ng) ^ 2) < tol
  --> ⊢ |(w * Psi t (J2 A B C)).re - sval (off 0 c1) (off 0 c2) α.re α.im β.re β.im γ.re γ.im v.re v.im n0 x1 x2 lw lg la lb| ≤ tol
  simp only [W, ng, na, nb, f_abs] at K
  --> K : c1 < ncell ∧ c2 < ncell ∧ rlist (up c1) = t ∧ rlist (up c2) = t ∧ n0 + x1 ≤ span 0 c1 ∧ n0 + x2 ≤ span 0 c2 ∧ ‖α‖ < 1 ∧ ‖β‖ < 1 ∧ ‖γ‖ / ((1 - ‖α‖) * (1 - ‖β‖)) < 1 ∧ ‖v‖ * (cmax c1 * cmax c2 / ((1 - ‖α‖) * (1 - ‖β‖)) ^ 2) * (serr ‖α‖ ‖β‖ (‖γ‖ / ((1 - ‖α‖) * (1 - ‖β‖))) n0 x1 x2 lw lg la lb + (cf0 n0 * (‖γ‖ / ((1 - ‖α‖) * (1 - ‖β‖))) ^ n0 + (eta c1 + eta c2)) / (1 - ‖γ‖ / ((1 - ‖α‖) * (1 - ‖β‖))) ^ 2) < tol
  obtain ⟨h1, h2, r1, r2, s1, s2, a1, b1, g1, he⟩ := K
  --> h1 : c1 < ncell;  h2 : c2 < ncell;  r1 : rlist (up c1) = t;  r2 : rlist (up c2) = t
  --> s1 : n0 + x1 ≤ span 0 c1;  s2 : n0 + x2 ≤ span 0 c2;  a1 : ‖α‖ < 1;  b1 : ‖β‖ < 1
  --> g1 : ‖γ‖ / ((1 - ‖α‖) * (1 - ‖β‖)) < 1
  --> he : ‖v‖ * (cmax c1 * cmax c2 / ((1 - ‖α‖) * (1 - ‖β‖)) ^ 2) * (serr ‖α‖ ‖β‖ (‖γ‖ / ((1 - ‖α‖) * (1 - ‖β‖))) n0 x1 x2 lw lg la lb + (cf0 n0 * (‖γ‖ / ((1 - ‖α‖) * (1 - ‖β‖))) ^ n0 + (eta c1 + eta c2)) / (1 - ‖γ‖ / ((1 - ‖α‖) * (1 - ‖β‖))) ^ 2) < tol
  obtain ⟨z1, N1⟩ := cell F h1
  --> z1 : 0 < (cz c1).re
  --> N1 : Near (range (size (rlist (up c1)))) (wt (rlist (up c1)) (cz c1)) (pt (rlist (up c1)) (cz c1)) (tab c1) (span 0 c1) (cmax c1) (eta c1)
  obtain ⟨z2, N2⟩ := cell F h2
  --> z2 : 0 < (cz c2).re
  --> N2 : Near (range (size (rlist (up c2)))) (wt (rlist (up c2)) (cz c2)) (pt (rlist (up c2)) (cz c2)) (tab c2) (span 0 c2) (cmax c2) (eta c2)
  rw [r1] at N1; rw [r2] at N2
  --> N1 : Near (range (size t)) (wt t (cz c1)) (pt t (cz c1)) (tab c1) (span 0 c1) (cmax c1) (eta c1)
  --> N2 : Near (range (size t)) (wt t (cz c2)) (pt t (cz c2)) (tab c2) (span 0 c2) (cmax c2) (eta c2)
  have E := double_err N1 N2 a1 b1 rfl g1 n0 (fun n => terms x1 n lw lg la) (fun n => terms x2 n lw lg lb)
    (fun n _ => by have := terms_le x1 n lw lg la; omega) (fun n _ => by have := terms_le x2 n lw lg lb; /-> n : ℕ;  x✝ : n < n0;  this : terms x2 n lw lg lb ≤ x2  ⊢ n + terms x2 n lw lg lb ≤ span 0 c2 -/ omega)
  rw [f_sval, ← Complex.sub_re]
  --> ⊢ |(w * Psi t (J2 A B C) - v * ∑ n ∈ range n0, ↑(coef 0 n) * (γ ^ n * (trunc (tab c1) α n (terms x1 n lw lg la) * trunc (tab c2) β n (terms x2 n lw lg lb)))).re| ≤ tol
  refine (Complex.abs_re_le_norm _).trans (le_of_eq_of_le ?_ ((norm_mul_le_of_le (le_refl ‖v‖) E).trans (le_of_eq_of_le ?_ he.le)))
  --> ⊢ ‖w * Psi t (J2 A B C) - …‖ = ‖v * (∑ e ∈ range (size t), ∑ f ∈ range (size t), wt t (cz c1) e * pw (1 - α * pt t (cz c1) e) * (wt t (cz c2) f * pw (1 - β * pt t (cz c2) f)) * pw (1 - γ * (pt t (cz c1) e / (1 - α * pt t (cz c1) e)) * (pt t (cz c2) f / (1 - β * pt t (cz c2) f))) - ∑ n ∈ range n0, ↑(coef 0 n) * (γ ^ n * (trunc (tab c1) α n (terms x1 n lw lg la) * trunc (tab c2) β n (terms x2 n lw lg lb))))‖
  · rw [mul_sub v]; congr 2
    --> ⊢ w * Psi t (J2 A B C) = v * …
    simp only [Psi, mul_sum]
    --> ⊢ ∑ x ∈ range (size t), ∑ i ∈ range (size t), w * (co t x * co t i * J2 A B C (ex t x) (ex t i)) = ∑ x ∈ range (size t), ∑ i ∈ range (size t), v * (wt t (cz c1) x * pw (1 - α * pt t (cz c1) x) * (wt t (cz c2) i * pw (1 - β * pt t (cz c2) i)) * pw (1 - γ * (pt t (cz c1) x / (1 - α * pt t (cz c1) x)) * (pt t (cz c2) i / (1 - β * pt t (cz c2) i))))
    refine sum_congr rfl fun e he => sum_congr rfl fun f hf => ?_
    --> e : ℕ;  he : e ∈ range (size t);  f : ℕ;  hf : f ∈ range (size t)
    --> ⊢ w * (co t e * co t f * J2 A B C (ex t e) (ex t f)) = v * (wt t (cz c1) e * pw (1 - α * pt t (cz c1) e) * (wt t (cz c2) f * pw (1 - β * pt t (cz c2) f)) * pw (1 - γ * (pt t (cz c1) e / (1 - α * pt t (cz c1) e)) * (pt t (cz c2) f / (1 - β * pt t (cz c2) f))))
    rw [J2, pw_factor H z1 z2 (h.pos e he) (h.pos f hf) hP hQ hD hα hβ hγ a1 b1 g1, hv]
    --> ⊢ w * (co t e * co t f * (pw D * (pw ((ex t e + cz c1) / (cz c1 + (starRingEnd ℂ) (cz c1))) * pw (1 - α * mob (cz c1) (ex t e)) * (pw ((ex t f + cz c2) / (cz c2 + (starRingEnd ℂ) (cz c2))) * pw (1 - β * mob (cz c2) (ex t f))) * pw (1 - γ * (mob (cz c1) (ex t e) / (1 - α * mob (cz c1) (ex t e))) * (mob (cz c2) (ex t f) / (1 - β * mob (cz c2) (ex t f))))))) = w * pw D * …
    simp only [wt, pt]; /-> ⊢ … = w * pw D * (co t e * pw ((ex t e + cz c1) / (cz c1 + (starRingEnd ℂ) (cz c1))) * pw (1 - α * mob (cz c1) (ex t e)) * (co t f * pw ((ex t f + cz c2) / (cz c2 + (starRingEnd ℂ) (cz c2))) * pw (1 - β * mob (cz c2) (ex t f))) * pw (1 - γ * (mob (cz c1) (ex t e) / (1 - α * mob (cz c1) (ex t e))) * (mob (cz c2) (ex t f) / (1 - β * mob (cz c2) (ex t f))))) -/ ac_rfl
  · simp only [serr, ← pow_add, Nat.div_add_mod, cf0, cft]
    exact (mul_assoc _ _ _).symm

lemma psi_err (F : Facts) (h : Valid t) (t0 : 0 ≤ tol) {A B C : ℂ} (H : PD A B C) (w : ℂ) :
    |(w * Psi t (J2 A B C)).re - psi t A.re A.im B.re B.im C.re C.im w.re w.im tol| ≤ tol := by
  unfold psi
  --> ⊢ |(w * Psi t (J2 A B C)).re - have c1 := centre t B.re A.re A.im C.re C.im; have c2 := partner t (A.re + cz_r c1) (A.im - cz_i c1) B.re B.im C.re C.im; psi1 t c1 c2 A.re A.im B.re B.im C.re C.im w.re w.im (A.re + cz_r c1) (A.im - cz_i c1) (B.re + cz_r c2) (B.im - cz_i c2) (2 * cz_r c1) 0 (2 * cz_r c2) 0 tol| ≤ tol
  extract_lets c1 c2
  --> c1 c2 : ℕ  ⊢ |(w * Psi t (J2 A B C)).re - …| ≤ tol
  clear_value c1 c2
  have E := psi2_err F h t0 c1 c2 H w _ _ _ _ _ _ _ rfl rfl rfl rfl rfl rfl rfl
  have e : ∀ P Q X Y : ℂ, psi1 t c1 c2 A.re A.im B.re B.im C.re C.im w.re w.im P.re P.im Q.re Q.im X.re X.im Y.re Y.im tol =
      psi2 t c1 c2 A.re A.im B.re B.im C.re C.im w.re w.im (1 - X / (P * Q - C) * Q).re (1 - X / (P * Q - C) * Q).im
        (1 - Y / (P * Q - C) * P).re (1 - Y / (P * Q - C) * P).im (X / (P * Q - C) * (Y / (P * Q - C)) * C).re
        (X / (P * Q - C) * (Y / (P * Q - C)) * C).im (w * pw (P * Q - C)).re (w * pw (P * Q - C)).im tol := by
    intros
    rw [Complex.sub_re, Complex.sub_re, Complex.sub_im, Complex.sub_im, Complex.one_re, Complex.one_im, zero_sub, zero_sub]
    cfold [psi1]
  rw [← e] at E
  --> E : |(w * Psi t (J2 A B C)).re - psi1 t c1 c2 A.re A.im B.re B.im C.re C.im w.re w.im (A + (starRingEnd ℂ) (cz c1)).re (A + (starRingEnd ℂ) (cz c1)).im (B + (starRingEnd ℂ) (cz c2)).re (B + (starRingEnd ℂ) (cz c2)).im (cz c1 + (starRingEnd ℂ) (cz c1)).re (cz c1 + (starRingEnd ℂ) (cz c1)).im (cz c2 + (starRingEnd ℂ) (cz c2)).re (cz c2 + (starRingEnd ℂ) (cz c2)).im tol| ≤ tol
  simp only [Complex.add_conj, Complex.ofReal_re, Complex.ofReal_im] at E
  --> E : |(w * Psi t (J2 A B C)).re - psi1 t c1 c2 A.re A.im B.re B.im C.re C.im w.re w.im (A + (starRingEnd ℂ) (cz c1)).re (A + (starRingEnd ℂ) (cz c1)).im (B + (starRingEnd ℂ) (cz c2)).re (B + (starRingEnd ℂ) (cz c2)).im (2 * (cz c1).re) 0 (2 * (cz c2).re) 0 tol| ≤ tol
  exact E

lemma best_err (F : Facts) (h : Valid t) (t0 : 0 ≤ tol) {A B C : ℂ} (H : PD A B C) (w : ℂ) :
    |(w * Psi t (J2 A B C)).re - best t A.re A.im B.re B.im C.re C.im w.re w.im tol| ≤ tol := by
  unfold best
  --> ⊢ |(w * Psi t (J2 A B C)).re - if t = 4 ∧ slow A.re A.im B.re B.im C.re C.im w.re w.im tol = 1 then split A.re A.im B.re B.im C.re C.im w.re w.im tol else psi t A.re A.im B.re B.im C.re C.im w.re w.im tol| ≤ tol
  split_ifs with K
  swap
  --> K : ¬(t = 4 ∧ slow A.re A.im B.re B.im C.re C.im w.re w.im tol = 1)
  --> ⊢ |(w * Psi t (J2 A B C)).re - psi t A.re A.im B.re B.im C.re C.im w.re w.im tol| ≤ tol
  · exact psi_err F h t0 H w
  --> K : t = 4 ∧ slow A.re A.im B.re B.im C.re C.im w.re w.im tol = 1
  --> ⊢ |(w * Psi t (J2 A B C)).re - split A.re A.im B.re B.im C.re C.im w.re w.im tol| ≤ tol
  have E1 := termwise_err F (valid F 1) (valid F 4) (tol := tol / 3) (by positivity) H w
  --> E1 : |(w * onto 1 fun e => onto 4 (J2 A B C e)).re - termwise 1 4 A.re A.im B.re B.im C.re C.im w.re w.im (tol / 3)| ≤ tol / 3
  have E2 := termwise_err F (valid F 1) (valid F 5) (tol := tol / 9) (by positivity) ⟨H.b, H.a, H.ba, H.ab⟩ w
  --> E2 : |(w * onto 1 fun e => onto 5 (J2 B A C e)).re - termwise 1 5 B.re B.im A.re A.im C.re C.im w.re w.im (tol / 9)| ≤ tol / 9
  have E3 := psi_err F (valid F 5) (tol := tol / 27) (by positivity) H w
  --> E3 : |(w * Psi 5 (J2 A B C)).re - psi 5 A.re A.im B.re B.im C.re C.im w.re w.im (tol / 27)| ≤ tol / 27
  have s : (onto 1 fun e => onto 5 (J2 B A C e)) = onto 5 fun e => onto 1 (J2 A B C e) := by
    simp only [onto, mul_sum]
    --> ⊢ ∑ i ∈ range (size 1), ∑ i_1 ∈ range (size 5), co 1 i * (co 5 i_1 * J2 B A C (ex 1 i) (ex 5 i_1)) = ∑ i ∈ range (size 5), ∑ i_1 ∈ range (size 1), co 5 i * (co 1 i_1 * J2 A B C (ex 5 i) (ex 1 i_1))
    rw [sum_comm]
    --> ⊢ ∑ y ∈ range (size 5), ∑ x ∈ range (size 1), co 1 x * (co 5 y * J2 B A C (ex 1 x) (ex 5 y)) = …
    refine sum_congr rfl fun e he => sum_congr rfl fun f hf => ?_
    --> e : ℕ;  he : e ∈ range (size 5);  f : ℕ;  hf : f ∈ range (size 1)
    --> ⊢ co 1 f * (co 5 e * J2 B A C (ex 1 f) (ex 5 e)) = co 5 e * (co 1 f * J2 A B C (ex 5 e) (ex 1 f))
    have a := (valid F 5).pos e he
    --> a : 0 < (ex 5 e).re
    have b := (valid F 1).pos f hf
    --> b : 0 < (ex 1 f).re
    have := ne0 (add_pos' a H.a)
    --> this : ex 5 e + A ≠ 0
    have := ne0 (add_pos' b H.b)
    --> this : ex 1 f + B ≠ 0
    rw [J2, J2, ← pw_mul (add_pos' a H.a) (add_pos' b (H.ab _ a)), ← pw_mul (add_pos' b H.b) (add_pos' a (H.ba _ b)), mul_left_comm]
    --> ⊢ co 5 e * (co 1 f * pw ((ex 1 f + B) * (ex 5 e + (A - C / (ex 1 f + B))))) = co 5 e * (co 1 f * pw ((ex 5 e + A) * (ex 1 f + (B - C / (ex 5 e + A)))))
    congr 3; field_simp; /-> ⊢ (ex 1 f + B) * ex 5 e + ((ex 1 f + B) * A - C) = ex 1 f * (ex 5 e + A) + (B * (ex 5 e + A) - C) -/ ring
  have e : Psi t (J2 A B C) = (onto 1 fun e => onto 4 (J2 A B C e)) + (3 : ℝ) * (onto 1 fun e => onto 5 (J2 B A C e))
      + (9 : ℝ) * Psi 5 (J2 A B C) := by
    have : (onto 5 fun e => onto 4 (J2 A B C e)) = (onto 5 fun e => onto 1 (J2 A B C e)) + 3 * onto 5 fun e => onto 5 (J2 A B C e) := by
      simp only [over_four F]
      --> ⊢ (onto 5 fun e => onto 1 (J2 A B C e) + 3 * onto 5 (J2 A B C e)) = …
      rw [onto, onto, onto, mul_sum, ← sum_add_distrib]; /-> ⊢ ∑ i ∈ range (size 5), co 5 i * (onto 1 (J2 A B C (ex 5 i)) + 3 * onto 5 (J2 A B C (ex 5 i))) = ∑ x ∈ range (size 5), (co 5 x * onto 1 (J2 A B C (ex 5 x)) + 3 * (co 5 x * onto 5 (J2 A B C (ex 5 x)))) -/ exact sum_congr rfl fun _ _ => by ring
    rw [K.1, psi_over, psi_over, s, over_four F, this]; push_cast; /-> ⊢ … + 3 * ((onto 5 fun e => onto 1 (J2 A B C e)) + 3 * onto 5 fun e => onto 5 (J2 A B C e)) = ((onto 1 fun e => onto 4 (J2 A B C e)) + 3 * onto 5 fun e => onto 1 (J2 A B C e)) + 9 * onto 5 fun e => onto 5 (J2 A B C e) -/ ring
  simp only [e, mul_add, mul_left_comm w, Complex.add_re, Complex.re_ofReal_mul, Numerics.split]
  --> ⊢ |(w * onto 1 fun e => onto 4 (J2 A B C e)).re + 3 * (w * onto 1 fun e => onto 5 (J2 B A C e)).re + 9 * (w * Psi 5 (J2 A B C)).re - (termwise 1 4 A.re A.im B.re B.im C.re C.im w.re w.im (tol / 3) + 3 * termwise 1 5 B.re B.im A.re A.im C.re C.im w.re w.im (tol / 9) + 9 * psi 5 A.re A.im B.re B.im C.re C.im w.re w.im (tol / 27))| ≤ tol
  rw [abs_le] at E1 E2 E3 ⊢; constructor <;> linarith

lemma quad_err (F : Facts) (h : Valid t) (t0 : 0 ≤ tol) {s p q A B C : ℂ} (H : PD3 s p q A B C) (w : ℂ) :
    |(w * Psi t (J3 s p q A B C)).re - quad t s.re s.im p.re p.im q.re q.im A.re A.im B.re B.im C.re C.im w.re w.im tol| ≤ tol := by
  cfold [quad]
  --> ⊢ |(w * Psi t (J3 s p q A B C)).re - best t (A - p / s * p).re (A - p / s * p).im (B - q / s * q).re (B - q / s * q).im ((C - p / s * q) * (C - p / s * q)).re ((C - p / s * q) * (C - p / s * q)).im (w * pw s).re (w * pw s).im tol| ≤ tol
  convert best_err F h t0 H.2 (w * pw s) using 4
  --> ⊢ w * Psi t (J3 s p q A B C) = w * pw s * Psi t (J2 (A - p / s * p) (B - q / s * q) ((C - p / s * q) * (C - p / s * q)))
  simp only [Psi, J3, mul_sum]
  --> ⊢ ∑ x ∈ range (size t), ∑ i ∈ range (size t), w * (co t x * co t i * (pw s * J2 (A - p / s * p) (B - q / s * q) ((C - p / s * q) * (C - p / s * q)) (ex t x) (ex t i))) = ∑ x ∈ range (size t), ∑ i ∈ range (size t), w * pw s * (co t x * co t i * J2 (A - p / s * p) (B - q / s * q) ((C - p / s * q) * (C - p / s * q)) (ex t x) (ex t i))
  exact sum_congr rfl fun _ _ => sum_congr rfl fun _ _ => by ac_rfl

end V
end

/-! The sums over four edges, reduced by their symmetries. -/
noncomputable section
namespace V
open Numerics Finset ComplexConjugate

lemma sum_half {ι} {s : Finset ι} (σ : ι → ι) (x y : ι → ℕ) (f : ι → ℝ)
    (h : ∀ i ∈ s, σ i ∈ s ∧ σ (σ i) = i ∧ x (σ i) = y i ∧ y (σ i) = x i ∧ f (σ i) = f i) :
    ∑ i ∈ s, half (x i) (y i) * f i = ∑ i ∈ s, f i := by
  have e : ∑ i ∈ s, half (y i) (x i) * f i = ∑ i ∈ s, half (x i) (y i) * f i :=
    sum_nbij' σ σ (fun i hi => (h i hi).1) (fun i hi => (h i hi).1) (fun i hi => (h i hi).2.1) (fun i hi => (h i hi).2.1)
      fun i hi => by simp only [h i hi]
  have : ∑ i ∈ s, (half (y i) (x i) * f i + half (x i) (y i) * f i) = ∑ i ∈ s, 2 * f i := sum_congr rfl fun i _ => by
    --> i : ι;  x✝ : i ∈ s  ⊢ ↑(half (y i) (x i)) * f i + ↑(half (x i) (y i)) * f i = 2 * f i
    rw [← add_mul]; congr 1; norm_cast; unfold half; /-> ⊢ ((if y i < x i then 2 else if y i = x i then 1 else 0) + if x i < y i then 2 else if x i = y i then 1 else 0) = 2 -/ split_ifs <;> omega
  rw [sum_add_distrib, ← mul_sum] at this; /-> this : ∑ x_1 ∈ s, ↑(half (y x_1) (x x_1)) * f x_1 + ∑ x_1 ∈ s, ↑(half (x x_1) (y x_1)) * f x_1 = 2 * ∑ i ∈ s, f i -/ linarith

lemma weighted_err {ι} {s : Finset ι} {w : ι → ℕ} {a b : ι → ℝ} {x : ℝ} (h : ∀ i ∈ s, |a i - b i| ≤ x)
    (ha : ∑ i ∈ s, w i * a i = ∑ i ∈ s, a i) (hx : ∑ i ∈ s, w i * x = ∑ i ∈ s, x) :
    |∑ i ∈ s, a i - ∑ i ∈ s, if w i = 0 then 0 else w i * b i| ≤ s.card * x := by
  rw [← ha, ← sum_sub_distrib, ← nsmul_eq_mul, ← sum_const, ← hx]
  --> ⊢ |∑ x ∈ s, (↑(w x) * a x - if w x = 0 then 0 else ↑(w x) * b x)| ≤ ∑ i ∈ s, ↑(w i) * x
  refine (abs_sum_le_sum_abs _ _).trans (sum_le_sum fun i hi => ?_)
  --> i : ι;  hi : i ∈ s  ⊢ |↑(w i) * a i - if w i = 0 then 0 else ↑(w i) * b i| ≤ ↑(w i) * x
  split_ifs with h0
  --> h0 : w i = 0  ⊢ |↑(w i) * a i - 0| ≤ ↑(w i) * x
  · simp [h0]
  --> h0 : ¬w i = 0  ⊢ |↑(w i) * a i - ↑(w i) * b i| ≤ ↑(w i) * x
  · rw [← mul_sub, abs_mul, Nat.abs_cast]; gcongr; /-> ⊢ |a i - b i| ≤ x -/ exact h i hi

abbrev Q4 := ℕ × ℕ × ℕ × ℕ
def box (l : ℕ) : Finset Q4 := range (size l) ×ˢ range (size l) ×ˢ range (size l) ×ˢ range (size l)
def unc {α} (f : ℕ → ℕ → ℕ → ℕ → α) (q : Q4) : α := f q.1 q.2.1 q.2.2.1 q.2.2.2

variable {t l : ℕ} {tol : ℝ}

def Mated (l : ℕ) (f : ℕ → ℕ → ℕ → ℕ → ℝ) : Prop :=
  ∀ i ∈ range (size l), ∀ j ∈ range (size l), ∀ k ∈ range (size l), ∀ m ∈ range (size l),
    f (mate l i) (mate l j) (mate l k) (mate l m) = f i j k m

lemma sum_wconj (h : Valid l) {f} (hf : Mated l f) : ∑ q ∈ box l, (unc (wconj l) q : ℕ) * unc f q = ∑ q ∈ box l, unc f q := by
  refine sum_half (unc fun i j k m => (mate l i, mate l j, mate l k, mate l m)) _ _ _ fun ⟨i, j, k, m⟩ hq => ?_
  --> x✝ : Q4;  i j k m : ℕ;  hq : (i, j, k, m) ∈ box l  ⊢ (long)
  simp only [box, mem_product] at hq
  --> hq : i ∈ range (size l) ∧ j ∈ range (size l) ∧ k ∈ range (size l) ∧ m ∈ range (size l)  ⊢ (long)
  obtain ⟨a, b, c, d⟩ := hq
  --> a : i ∈ range (size l);  b : j ∈ range (size l);  c : k ∈ range (size l);  d : m ∈ range (size l)
  --> ⊢ (long)
  simp only [unc, box, mem_product, h.mem _ a, h.mem _ b, h.mem _ c, h.mem _ d, h.inv _ a, h.inv _ b, h.inv _ c, h.inv _ d,
    hf _ a _ b _ c _ d, and_self]

lemma sum_wadj (h : Valid l) {f} (hf : Mated l f) (s : ∀ i j k m, f i j m k = f i j k m) :
    ∑ q ∈ box l, (unc (wadj l) q : ℕ) * unc f q = ∑ q ∈ box l, unc f q := by
  rw [← sum_wconj h hf]
  --> ⊢ ∑ q ∈ box l, ↑(unc (wadj l) q) * unc f q = ∑ q ∈ box l, ↑(unc (wconj l) q) * unc f q
  refine Eq.trans ?_ (sum_half (unc fun i j k m => (i, j, m, k)) (unc fun i j k m => k) (unc fun i j k m => m) _ fun ⟨i, j, k, m⟩ hq => ?_)
  --> ⊢ … = ∑ i ∈ box l, ↑(half (unc (fun i j k m => k) i) (unc (fun i j k m => m) i)) * (↑(unc (wconj l) i) * unc f i)
  · exact sum_congr rfl fun q _ => by simp only [unc, wadj]; push_cast; /-> q : Q4;  x✝ : q ∈ box l  ⊢ ↑(wconj l q.1 q.2.1 q.2.2.1 q.2.2.2) * ↑(half q.2.2.1 q.2.2.2) * f q.1 q.2.1 q.2.2.1 q.2.2.2 = ↑(half q.2.2.1 q.2.2.2) * (↑(wconj l q.1 q.2.1 q.2.2.1 q.2.2.2) * f q.1 q.2.1 q.2.2.1 q.2.2.2) -/ ring
  --> x✝ : Q4;  i j k m : ℕ;  hq : (i, j, k, m) ∈ box l  ⊢ (long)
  · refine ⟨by simp_all [box, unc], rfl, rfl, rfl, ?_⟩
    --> ⊢ ↑(unc (wconj l) (unc (fun i j k m => (i, j, m, k)) (i, j, k, m))) * unc f (unc (fun i j k m => (i, j, m, k)) (i, j, k, m)) = ↑(unc (wconj l) (i, j, k, m)) * unc f (i, j, k, m)
    simp only [unc, wconj, s i j k m]; /-> ⊢ ↑(half (key l i + key l j + key l m + key l k) (key l (mate l i) + key l (mate l j) + key l (mate l m) + key l (mate l k))) * f i j k m = ↑(half (key l i + key l j + key l k + key l m) (key l (mate l i) + key l (mate l j) + key l (mate l k) + key l (mate l m))) * f i j k m -/ ac_rfl

lemma sum_wopp (h : Valid l) {f} (hf : Mated l f) (s1 : ∀ i j k m, f j i m k = f i j k m)
    (s2 : ∀ i j k m, f i k j m = f i j k m) :
    ∑ q ∈ box l, (unc (wopp l) q : ℕ) * unc f q = ∑ q ∈ box l, unc f q := by
  have s3 : ∀ i j k m, f m j k i = f i j k m := fun i j k m => by rw [s1, s2, s1]
  rw [← sum_wconj h hf]
  --> ⊢ ∑ q ∈ box l, ↑(unc (wopp l) q) * unc f q = ∑ q ∈ box l, ↑(unc (wconj l) q) * unc f q
  refine Eq.trans ?_ (sum_half (unc fun i j k m => (j, i, m, k)) (unc fun i j k m => key l i + key l m)
    (unc fun i j k m => key l j + key l k) _ fun ⟨i, j, k, m⟩ hq =>
    ⟨by simp only [box, unc, mem_product] at hq ⊢; tauto, rfl, rfl, rfl, by simp only [unc, wconj, s1 i j k m]; /-> x✝ : Q4;  i j k m : ℕ;  hq : (i, j, k, m) ∈ box l  ⊢ ↑(half (key l j + key l i + key l m + key l k) (key l (mate l j) + key l (mate l i) + key l (mate l m) + key l (mate l k))) * f i j k m = ↑(half (key l i + key l j + key l k + key l m) (key l (mate l i) + key l (mate l j) + key l (mate l k) + key l (mate l m))) * f i j k m -/ ac_rfl⟩)
  --> ⊢ … = ∑ i ∈ box l, ↑(half (unc (fun i j k m => key l i + key l m) i) (unc (fun i j k m => key l j + key l k) i)) * (↑(unc (wconj l) i) * unc f i)
  refine Eq.trans ?_ (sum_half (unc fun i j k m => (m, j, k, i)) (unc fun i j k m => i) (unc fun i j k m => m) _ fun ⟨i, j, k, m⟩ hq =>
    ⟨by simp only [box, unc, mem_product] at hq ⊢; tauto, rfl, rfl, rfl, by simp only [unc, wconj, s3 i j k m]; ac_rfl⟩)
  --> ⊢ … = ∑ i ∈ box l, ↑(half (unc (fun i j k m => i) i) (unc (fun i j k m => m) i)) * (… * (↑(unc (wconj l) i) * unc f i))
  refine Eq.trans ?_ (sum_half (unc fun i j k m => (i, k, j, m)) (unc fun i j k m => j) (unc fun i j k m => k) _ fun ⟨i, j, k, m⟩ hq =>
    ⟨by simp only [box, unc, mem_product] at hq ⊢; tauto, rfl, rfl, rfl, by simp only [unc, wconj, s2 i j k m]; ac_rfl⟩)
  --> ⊢ … = ∑ i ∈ box l, ↑(half (unc (fun i j k m => j) i) (unc (fun i j k m => k) i)) * (… * …)
  exact sum_congr rfl fun q _ => by simp only [unc, wopp]; push_cast; /-> q : Q4;  x✝ : q ∈ box l  ⊢ ↑(wconj l q.1 q.2.1 q.2.2.1 q.2.2.2) * ↑(half (key l q.1 + key l q.2.2.2) (key l q.2.1 + key l q.2.2.1)) * ↑(half q.1 q.2.2.2) * ↑(half q.2.1 q.2.2.1) * f q.1 q.2.1 q.2.2.1 q.2.2.2 = ↑(half q.2.1 q.2.2.1) * (↑(half q.1 q.2.2.2) * (↑(half (key l q.1 + key l q.2.2.2) (key l q.2.1 + key l q.2.2.1)) * (↑(wconj l q.1 q.2.1 q.2.2.1 q.2.2.2) * f q.1 q.2.1 q.2.2.1 q.2.2.2))) -/ ring

lemma K_conj (a b c d e f : ℝ → ℂ) : conj (K a b c d e f) =
    K (fun r => conj (a r)) (fun r => conj (b r)) (fun r => conj (c r)) (fun r => conj (d r)) (fun r => conj (e r))
      (fun r => conj (f r)) := by
  simp only [K, ← integral_conj, KI, map_mul]

lemma G_conj (a : ℂ) : (fun r => conj (G a r)) = G (conj a) := by ext r; /-> r : ℝ  ⊢ (starRingEnd ℂ) (G a r) = G ((starRingEnd ℂ) a) r -/ simp [G, ← Complex.exp_conj]
lemma Valid.gs_conj (h : Valid t) : (fun r => conj (gs t r)) = gs t := by ext r; /-> r : ℝ  ⊢ (starRingEnd ℂ) (gs t r) = gs t r -/ rw [← h.real, Complex.conj_ofReal]

section
variable {a b c d e f : ℝ → ℂ} (h : Valid t)
include h
lemma Valid.k1 (hb : Good b) (hc : Good c) (hd : Good d) (he : Good e) (hf : Good f) :
    K (gs t) b c d e f = ∑ i ∈ range (size t), V.co t i * K (G (V.ex t i)) b c d e f := K_sum1 _ h.goodG hb hc hd he hf
lemma Valid.k2 (ha : Good a) (hc : Good c) (hd : Good d) (he : Good e) (hf : Good f) :
    K a (gs t) c d e f = ∑ i ∈ range (size t), V.co t i * K a (G (V.ex t i)) c d e f := K_sum2 _ h.goodG ha hc hd he hf
lemma Valid.k3 (ha : Good a) (hb : Good b) (hd : Good d) (he : Good e) (hf : Good f) :
    K a b (gs t) d e f = ∑ i ∈ range (size t), V.co t i * K a b (G (V.ex t i)) d e f := K_sum3 _ h.goodG ha hb hd he hf
lemma Valid.k4 (ha : Good a) (hb : Good b) (hc : Good c) (he : Good e) (hf : Good f) :
    K a b c (gs t) e f = ∑ i ∈ range (size t), V.co t i * K a b c (G (V.ex t i)) e f := K_sum4 _ h.goodG ha hb hc he hf
lemma Valid.k5 (ha : Good a) (hb : Good b) (hc : Good c) (hd : Good d) (hf : Good f) :
    K a b c d (gs t) f = ∑ i ∈ range (size t), V.co t i * K a b c d (G (V.ex t i)) f := K_sum5 _ h.goodG ha hb hc hd hf
lemma Valid.k6 (ha : Good a) (hb : Good b) (hc : Good c) (hd : Good d) (he : Good e) :
    K a b c d e (gs t) = ∑ i ∈ range (size t), V.co t i * K a b c d e (G (V.ex t i)) := K_sum6 _ h.goodG ha hb hc hd he
end

lemma scale_err {w P : ℂ} {x : ℝ} (h : |(w * P).re - x| ≤ tol) :
    |(w * ((pi32 : ℂ) ^ 3 * P)).re / pi32 ^ 3 - x| ≤ tol := by
  rwa [mul_left_comm, ← Complex.ofReal_pow, Complex.re_ofReal_mul, mul_div_cancel_left₀ _ (pow_pos pi32_pos 3).ne']

lemma unscale {a b c p : ℝ} (hp : 0 < p) (h : |a / p - b| ≤ c) : |a - p * b| ≤ p * c := by
  rwa [div_sub' hp.ne', abs_div, abs_of_pos hp, div_le_iff₀' hp] at h

lemma card_box (l : ℕ) : ((box l).card : ℝ) = (size l : ℝ) ^ 4 := by simp [box]; /-> ⊢ ↑(size l) * (↑(size l) * (↑(size l) * ↑(size l))) = ↑(size l) ^ 4 -/ ring

lemma sopp_err (F : Facts) (ht : Valid t) (hl : Valid l) (t0 : 0 ≤ tol) :
    |(K (gs t) (gs l) (gs l) (gs l) (gs l) (gs t)).re - pi32 ^ 3 * sopp t l tol| ≤ pi32 ^ 3 * ((size l : ℝ) ^ 4 * tol) := by
  let f := fun i j k m => (co l i * co l j * (co l k * co l m) *
    K (gs t) (G (ex l i)) (G (ex l j)) (G (ex l k)) (G (ex l m)) (gs t)).re / pi32 ^ 3
  have M : Mated l f := fun i a j b k c m d => by
    --> i : ℕ;  a : i ∈ range (size l);  j : ℕ;  b : j ∈ range (size l);  k : ℕ;  c : k ∈ range (size l)
    --> m : ℕ;  d : m ∈ range (size l)  ⊢ f (mate l i) (mate l j) (mate l k) (mate l m) = f i j k m
    simp only [f]; congr 1; refine Eq.trans ?_ (Complex.conj_re _)
    --> ⊢ (co l (mate l i) * co l (mate l j) * (co l (mate l k) * co l (mate l m)) * K (gs t) (G (ex l (mate l i))) (G (ex l (mate l j))) (G (ex l (mate l k))) (G (ex l (mate l m))) (gs t)).re = ((starRingEnd ℂ) (co l i * co l j * (co l k * co l m) * K (gs t) (G (ex l i)) (G (ex l j)) (G (ex l k)) (G (ex l m)) (gs t))).re
    simp only [map_mul, K_conj, G_conj, ht.gs_conj, hl.ex _ a, hl.ex _ b, hl.ex _ c, hl.ex _ d, hl.co _ a, hl.co _ b, hl.co _ c, hl.co _ d]
  have E := weighted_err (s := box l) (w := unc (wopp l)) (a := unc f) (x := tol)
    (b := unc fun i j k m => opp t (ex_r l i) (ex_i l i) (ex_r l j) (ex_i l j) (ex_r l k) (ex_i l k) (ex_r l m) (ex_i l m)
      (four_r l i j k m) (four_i l i j k m) tol) (fun ⟨i, j, k, m⟩ hq => by
      --> x✝ : Q4;  i j k m : ℕ;  hq : (i, j, k, m) ∈ box l
      --> ⊢ |unc f (i, j, k, m) - unc (fun i j k m => opp t (ex_r l i) (ex_i l i) (ex_r l j) (ex_i l j) (ex_r l k) (ex_i l k) (ex_r l m) (ex_i l m) (four_r l i j k m) (four_i l i j k m) tol) (i, j, k, m)| ≤ tol
      simp only [box, mem_product] at hq
      --> hq : i ∈ range (size l) ∧ j ∈ range (size l) ∧ k ∈ range (size l) ∧ m ∈ range (size l)
      obtain ⟨a, b, c, d⟩ := hq
      --> a : i ∈ range (size l);  b : j ∈ range (size l);  c : k ∈ range (size l);  d : m ∈ range (size l)
      replace a := hl.pos _ a; replace b := hl.pos _ b; replace c := hl.pos _ c; replace d := hl.pos _ d
      --> a : 0 < (ex l i).re;  b : 0 < (ex l j).re;  c : 0 < (ex l k).re;  d : 0 < (ex l m).re
      cfold [unc, f, opp, four_r, four_i]
      convert scale_err (quad_err F ht t0 (pd_opp a b c d) (co l i * co l j * (co l k * co l m))) using 6
      --> ⊢ K (gs t) (G (ex l i)) (G (ex l j)) (G (ex l k)) (G (ex l m)) (gs t) = ↑pi32 ^ 3 * Psi t (J3 (ex l i + ex l j + ex l k + ex l m) (ex l i + ex l k) (-(ex l k + ex l m)) (ex l i + ex l k) (ex l k + ex l m) (-ex l k))
      rw [ht.k6 ht.good (good_G a) (good_G b) (good_G c) (good_G d), Psi, mul_sum]
      --> ⊢ ∑ i_1 ∈ range (size t), co t i_1 * K (gs t) (G (ex l i)) (G (ex l j)) (G (ex l k)) (G (ex l m)) (G (ex t i_1)) = ∑ i_1 ∈ range (size t), ↑pi32 ^ 3 * ∑ f ∈ range (size t), co t i_1 * co t f * J3 (ex l i + ex l j + ex l k + ex l m) (ex l i + ex l k) (-(ex l k + ex l m)) (ex l i + ex l k) (ex l k + ex l m) (-ex l k) (ex t i_1) (ex t f)
      refine sum_congr rfl fun e he => ?_
      --> e : ℕ;  he : e ∈ range (size t)
      --> ⊢ co t e * K (gs t) (G (ex l i)) (G (ex l j)) (G (ex l k)) (G (ex l m)) (G (ex t e)) = ↑pi32 ^ 3 * ∑ f ∈ range (size t), co t e * co t f * J3 (ex l i + ex l j + ex l k + ex l m) (ex l i + ex l k) (-(ex l k + ex l m)) (ex l i + ex l k) (ex l k + ex l m) (-ex l k) (ex t e) (ex t f)
      rw [ht.k1 (good_G a) (good_G b) (good_G c) (good_G d) (ht.goodG e he), mul_sum, mul_sum]
      --> ⊢ ∑ i_1 ∈ range (size t), co t e * (co t i_1 * K (G (ex t i_1)) (G (ex l i)) (G (ex l j)) (G (ex l k)) (G (ex l m)) (G (ex t e))) = ∑ i_1 ∈ range (size t), ↑pi32 ^ 3 * (co t e * co t i_1 * J3 (ex l i + ex l j + ex l k + ex l m) (ex l i + ex l k) (-(ex l k + ex l m)) (ex l i + ex l k) (ex l k + ex l m) (-ex l k) (ex t e) (ex t i_1))
      refine sum_congr rfl fun f hf => ?_
      --> M : Mated l f✝;  f : ℕ;  hf : f ∈ range (size t)
      --> ⊢ co t e * (co t f * K (G (ex t f)) (G (ex l i)) (G (ex l j)) (G (ex l k)) (G (ex l m)) (G (ex t e))) = ↑pi32 ^ 3 * (co t e * co t f * J3 (ex l i + ex l j + ex l k + ex l m) (ex l i + ex l k) (-(ex l k + ex l m)) (ex l i + ex l k) (ex l k + ex l m) (-ex l k) (ex t e) (ex t f))
      rw [K_opp a b c d (ht.pos e he) (ht.pos f hf)]; /-> ⊢ co t e * (co t f * (↑pi32 ^ 3 * …)) = ↑pi32 ^ 3 * (co t e * co t f * J3 (ex l i + ex l j + ex l k + ex l m) (ex l i + ex l k) (-(ex l k + ex l m)) (ex l i + ex l k) (ex l k + ex l m) (-ex l k) (ex t e) (ex t f)) -/ ac_rfl)
    (sum_wopp hl M (fun i j k m => by simp only [f]; rw [K23]; congr 3; /-> i j k m : ℕ  ⊢ co l j * co l i * (co l m * co l k) = co l i * co l j * (co l k * co l m) -/ ring)
      (fun i j k m => by simp only [f]; rw [K12, K01, K23, K12]; congr 3; /-> i j k m : ℕ  ⊢ co l i * co l k * (co l j * co l m) = co l i * co l j * (co l k * co l m) -/ ring))
    (sum_wopp (f := fun _ _ _ _ => tol) hl (fun _ _ _ _ _ _ _ _ => rfl) (fun _ _ _ _ => rfl) (fun _ _ _ _ => rfl))
  --> E : |∑ i ∈ box l, unc f i - ∑ i ∈ box l, if unc (wopp l) i = 0 then 0 else ↑(unc (wopp l) i) * unc (fun i j k m => opp t (ex_r l i) (ex_i l i) (ex_r l j) (ex_i l j) (ex_r l k) (ex_i l k) (ex_r l m) (ex_i l m) (four_r l i j k m) (four_i l i j k m) tol) i| ≤ ↑(#(box l)) * tol
  rw [card_box] at E
  --> E : … ≤ ↑(size l) ^ 4 * tol
  apply unscale (pow_pos pi32_pos 3)
  --> ⊢ |(K (gs t) (gs l) (gs l) (gs l) (gs l) (gs t)).re / pi32 ^ 3 - sopp t l tol| ≤ ↑(size l) ^ 4 * tol
  simp only [box, sum_product, unc, f, ← sum_div, ← Complex.re_sum] at E
  refine le_of_eq_of_le (congrArg (fun z : ℂ => |z.re / pi32 ^ 3 - sopp t l tol|) ?_) E
  --> ⊢ K (gs t) (gs l) (gs l) (gs l) (gs l) (gs t) = ∑ x ∈ range (size l), ∑ x_1 ∈ range (size l), ∑ x_2 ∈ range (size l), ∑ x_3 ∈ range (size l), co l x * co l x_1 * (co l x_2 * co l x_3) * K (gs t) (G (ex l x)) (G (ex l x_1)) (G (ex l x_2)) (G (ex l x_3)) (gs t)
  rw [hl.k2 ht.good hl.good hl.good hl.good ht.good]; refine sum_congr rfl fun i a => ?_
  --> i : ℕ;  a : i ∈ range (size l)
  --> ⊢ co l i * K (gs t) (G (ex l i)) (gs l) (gs l) (gs l) (gs t) = ∑ x ∈ range (size l), ∑ x_1 ∈ range (size l), ∑ x_2 ∈ range (size l), co l i * co l x * (co l x_1 * co l x_2) * K (gs t) (G (ex l i)) (G (ex l x)) (G (ex l x_1)) (G (ex l x_2)) (gs t)
  rw [hl.k3 ht.good (hl.goodG i a) hl.good hl.good ht.good, mul_sum]; refine sum_congr rfl fun j b => ?_
  --> j : ℕ;  b : j ∈ range (size l)
  --> ⊢ co l i * (co l j * K (gs t) (G (ex l i)) (G (ex l j)) (gs l) (gs l) (gs t)) = ∑ x ∈ range (size l), ∑ x_1 ∈ range (size l), co l i * co l j * (co l x * co l x_1) * K (gs t) (G (ex l i)) (G (ex l j)) (G (ex l x)) (G (ex l x_1)) (gs t)
  rw [hl.k4 ht.good (hl.goodG i a) (hl.goodG j b) hl.good ht.good, mul_sum, mul_sum]; refine sum_congr rfl fun k c => ?_
  --> k : ℕ;  c : k ∈ range (size l)
  --> ⊢ co l i * (co l j * (co l k * K (gs t) (G (ex l i)) (G (ex l j)) (G (ex l k)) (gs l) (gs t))) = ∑ x ∈ range (size l), co l i * co l j * (co l k * co l x) * K (gs t) (G (ex l i)) (G (ex l j)) (G (ex l k)) (G (ex l x)) (gs t)
  rw [hl.k5 ht.good (hl.goodG i a) (hl.goodG j b) (hl.goodG k c) ht.good]; /-> ⊢ co l i * (co l j * (co l k * ∑ i_1 ∈ range (size l), co l i_1 * K (gs t) (G (ex l i)) (G (ex l j)) (G (ex l k)) (G (ex l i_1)) (gs t))) = … -/ simp only [mul_sum, mul_assoc]

lemma sadj_err (F : Facts) (ht : Valid t) (hl : Valid l) (t0 : 0 ≤ tol) :
    |(K (gs t) (gs t) (gs l) (gs l) (gs l) (gs l)).re - pi32 ^ 3 * sadj t l tol| ≤ pi32 ^ 3 * ((size l : ℝ) ^ 4 * tol) := by
  let f := fun i j k m => (co l i * co l j * (co l k * co l m) *
    K (gs t) (gs t) (G (ex l i)) (G (ex l j)) (G (ex l k)) (G (ex l m))).re / pi32 ^ 3
  have M : Mated l f := fun i a j b k c m d => by
    --> i : ℕ;  a : i ∈ range (size l);  j : ℕ;  b : j ∈ range (size l);  k : ℕ;  c : k ∈ range (size l)
    --> m : ℕ;  d : m ∈ range (size l)  ⊢ f (mate l i) (mate l j) (mate l k) (mate l m) = f i j k m
    simp only [f]; congr 1; refine Eq.trans ?_ (Complex.conj_re _)
    --> ⊢ (co l (mate l i) * co l (mate l j) * (co l (mate l k) * co l (mate l m)) * K (gs t) (gs t) (G (ex l (mate l i))) (G (ex l (mate l j))) (G (ex l (mate l k))) (G (ex l (mate l m)))).re = ((starRingEnd ℂ) (co l i * co l j * (co l k * co l m) * K (gs t) (gs t) (G (ex l i)) (G (ex l j)) (G (ex l k)) (G (ex l m)))).re
    simp only [map_mul, K_conj, G_conj, ht.gs_conj, hl.ex _ a, hl.ex _ b, hl.ex _ c, hl.ex _ d, hl.co _ a, hl.co _ b, hl.co _ c, hl.co _ d]
  have E := weighted_err (s := box l) (w := unc (wadj l)) (a := unc f) (x := tol)
    (b := unc fun i j k m => adj t (ex_r l i) (ex_i l i) (ex_r l j) (ex_i l j) (ex_r l k) (ex_i l k) (ex_r l m) (ex_i l m)
      (four_r l i j k m) (four_i l i j k m) tol) (fun ⟨i, j, k, m⟩ hq => by
      --> x✝ : Q4;  i j k m : ℕ;  hq : (i, j, k, m) ∈ box l
      --> ⊢ |unc f (i, j, k, m) - unc (fun i j k m => adj t (ex_r l i) (ex_i l i) (ex_r l j) (ex_i l j) (ex_r l k) (ex_i l k) (ex_r l m) (ex_i l m) (four_r l i j k m) (four_i l i j k m) tol) (i, j, k, m)| ≤ tol
      simp only [box, mem_product] at hq
      --> hq : i ∈ range (size l) ∧ j ∈ range (size l) ∧ k ∈ range (size l) ∧ m ∈ range (size l)
      obtain ⟨a, b, c, d⟩ := hq
      --> a : i ∈ range (size l);  b : j ∈ range (size l);  c : k ∈ range (size l);  d : m ∈ range (size l)
      replace a := hl.pos _ a; replace b := hl.pos _ b; replace c := hl.pos _ c; replace d := hl.pos _ d
      --> a : 0 < (ex l i).re;  b : 0 < (ex l j).re;  c : 0 < (ex l k).re;  d : 0 < (ex l m).re
      cfold [unc, f, adj, four_r, four_i]
      convert scale_err (quad_err F ht t0 (pd_adj a b c d) (co l i * co l j * (co l k * co l m))) using 6
      --> ⊢ K (gs t) (gs t) (G (ex l i)) (G (ex l j)) (G (ex l k)) (G (ex l m)) = ↑pi32 ^ 3 * Psi t (J3 (ex l i + ex l k + ex l m) (-ex l m) (-ex l k) (ex l j + ex l m) (ex l j + ex l k) (-ex l j))
      rw [ht.k2 ht.good (good_G a) (good_G b) (good_G c) (good_G d), Psi, mul_sum]
      --> ⊢ ∑ i_1 ∈ range (size t), co t i_1 * K (gs t) (G (ex t i_1)) (G (ex l i)) (G (ex l j)) (G (ex l k)) (G (ex l m)) = ∑ i_1 ∈ range (size t), ↑pi32 ^ 3 * ∑ f ∈ range (size t), co t i_1 * co t f * J3 (ex l i + ex l k + ex l m) (-ex l m) (-ex l k) (ex l j + ex l m) (ex l j + ex l k) (-ex l j) (ex t i_1) (ex t f)
      refine sum_congr rfl fun e he => ?_
      --> e : ℕ;  he : e ∈ range (size t)
      --> ⊢ co t e * K (gs t) (G (ex t e)) (G (ex l i)) (G (ex l j)) (G (ex l k)) (G (ex l m)) = ↑pi32 ^ 3 * ∑ f ∈ range (size t), co t e * co t f * J3 (ex l i + ex l k + ex l m) (-ex l m) (-ex l k) (ex l j + ex l m) (ex l j + ex l k) (-ex l j) (ex t e) (ex t f)
      rw [ht.k1 (ht.goodG e he) (good_G a) (good_G b) (good_G c) (good_G d), mul_sum, mul_sum]
      --> ⊢ ∑ i_1 ∈ range (size t), co t e * (co t i_1 * K (G (ex t i_1)) (G (ex t e)) (G (ex l i)) (G (ex l j)) (G (ex l k)) (G (ex l m))) = ∑ i_1 ∈ range (size t), ↑pi32 ^ 3 * (co t e * co t i_1 * J3 (ex l i + ex l k + ex l m) (-ex l m) (-ex l k) (ex l j + ex l m) (ex l j + ex l k) (-ex l j) (ex t e) (ex t i_1))
      refine sum_congr rfl fun f hf => ?_
      --> M : Mated l f✝;  f : ℕ;  hf : f ∈ range (size t)
      --> ⊢ co t e * (co t f * K (G (ex t f)) (G (ex t e)) (G (ex l i)) (G (ex l j)) (G (ex l k)) (G (ex l m))) = ↑pi32 ^ 3 * (co t e * co t f * J3 (ex l i + ex l k + ex l m) (-ex l m) (-ex l k) (ex l j + ex l m) (ex l j + ex l k) (-ex l j) (ex t e) (ex t f))
      rw [K_adj a b c d (ht.pos e he) (ht.pos f hf)]; /-> ⊢ co t e * (co t f * (↑pi32 ^ 3 * …)) = ↑pi32 ^ 3 * (co t e * co t f * J3 (ex l i + ex l k + ex l m) (-ex l m) (-ex l k) (ex l j + ex l m) (ex l j + ex l k) (-ex l j) (ex t e) (ex t f)) -/ ac_rfl)
    (sum_wadj hl M (fun i j k m => by simp only [f]; rw [K12]; congr 3; /-> i j k m : ℕ  ⊢ co l i * co l j * (co l m * co l k) = co l i * co l j * (co l k * co l m) -/ ring))
    (sum_wadj (f := fun _ _ _ _ => tol) hl (fun _ _ _ _ _ _ _ _ => rfl) (fun _ _ _ _ => rfl))
  --> E : |∑ i ∈ box l, unc f i - ∑ i ∈ box l, if unc (wadj l) i = 0 then 0 else ↑(unc (wadj l) i) * unc (fun i j k m => adj t (ex_r l i) (ex_i l i) (ex_r l j) (ex_i l j) (ex_r l k) (ex_i l k) (ex_r l m) (ex_i l m) (four_r l i j k m) (four_i l i j k m) tol) i| ≤ ↑(#(box l)) * tol
  rw [card_box] at E
  --> E : … ≤ ↑(size l) ^ 4 * tol
  apply unscale (pow_pos pi32_pos 3)
  --> ⊢ |(K (gs t) (gs t) (gs l) (gs l) (gs l) (gs l)).re / pi32 ^ 3 - sadj t l tol| ≤ ↑(size l) ^ 4 * tol
  simp only [box, sum_product, unc, f, ← sum_div, ← Complex.re_sum] at E
  refine le_of_eq_of_le (congrArg (fun z : ℂ => |z.re / pi32 ^ 3 - sadj t l tol|) ?_) E
  --> ⊢ K (gs t) (gs t) (gs l) (gs l) (gs l) (gs l) = ∑ x ∈ range (size l), ∑ x_1 ∈ range (size l), ∑ x_2 ∈ range (size l), ∑ x_3 ∈ range (size l), co l x * co l x_1 * (co l x_2 * co l x_3) * K (gs t) (gs t) (G (ex l x)) (G (ex l x_1)) (G (ex l x_2)) (G (ex l x_3))
  rw [hl.k3 ht.good ht.good hl.good hl.good hl.good]; refine sum_congr rfl fun i a => ?_
  --> i : ℕ;  a : i ∈ range (size l)
  --> ⊢ co l i * K (gs t) (gs t) (G (ex l i)) (gs l) (gs l) (gs l) = ∑ x ∈ range (size l), ∑ x_1 ∈ range (size l), ∑ x_2 ∈ range (size l), co l i * co l x * (co l x_1 * co l x_2) * K (gs t) (gs t) (G (ex l i)) (G (ex l x)) (G (ex l x_1)) (G (ex l x_2))
  rw [hl.k4 ht.good ht.good (hl.goodG i a) hl.good hl.good, mul_sum]; refine sum_congr rfl fun j b => ?_
  --> j : ℕ;  b : j ∈ range (size l)
  --> ⊢ co l i * (co l j * K (gs t) (gs t) (G (ex l i)) (G (ex l j)) (gs l) (gs l)) = ∑ x ∈ range (size l), ∑ x_1 ∈ range (size l), co l i * co l j * (co l x * co l x_1) * K (gs t) (gs t) (G (ex l i)) (G (ex l j)) (G (ex l x)) (G (ex l x_1))
  rw [hl.k5 ht.good ht.good (hl.goodG i a) (hl.goodG j b) hl.good, mul_sum, mul_sum]; refine sum_congr rfl fun k c => ?_
  --> k : ℕ;  c : k ∈ range (size l)
  --> ⊢ co l i * (co l j * (co l k * K (gs t) (gs t) (G (ex l i)) (G (ex l j)) (G (ex l k)) (gs l))) = ∑ x ∈ range (size l), co l i * co l j * (co l k * co l x) * K (gs t) (gs t) (G (ex l i)) (G (ex l j)) (G (ex l k)) (G (ex l x))
  rw [hl.k6 ht.good ht.good (hl.goodG i a) (hl.goodG j b) (hl.goodG k c)]; /-> ⊢ co l i * (co l j * (co l k * ∑ i_1 ∈ range (size l), co l i_1 * K (gs t) (gs t) (G (ex l i)) (G (ex l j)) (G (ex l k)) (G (ex l i_1)))) = … -/ simp only [mul_sum, mul_assoc]

def box4 (a b c d : ℕ) : Finset Q4 := range (size a) ×ˢ range (size b) ×ˢ range (size c) ×ˢ range (size d)

def KS (s : ℕ) (e f a b c d : ℝ → ℂ) : ℂ := if s = 0 then K f a b c d e else K f e a b c d

lemma sum_wmix {s a b c d : ℕ} (ha : Valid a) (hb : Valid b) (hc : Valid c) (hd : Valid d) (f : ℕ → ℕ → ℕ → ℕ → ℝ)
    (hf : ∀ i ∈ range (size a), ∀ j ∈ range (size b), ∀ k ∈ range (size c), ∀ m ∈ range (size d),
      f (mate a i) (mate b j) (mate c k) (mate d m) = f i j k m)
    (s1 : s = 0 → b = c → ∀ i j k m, f i k j m = f i j k m) (s2 : s ≠ 0 → c = d → ∀ i j k m, f i j m k = f i j k m) :
    ∑ q ∈ box4 a b c d, (unc (wmix s a b c d) q : ℕ) * unc f q = ∑ q ∈ box4 a b c d, unc f q := by
  have C : ∑ q ∈ box4 a b c d, (unc (wconj4 a b c d) q : ℕ) * unc f q = ∑ q ∈ box4 a b c d, unc f q := by
    refine sum_half (unc fun i j k m => (mate a i, mate b j, mate c k, mate d m)) _ _ _ fun ⟨i, j, k, m⟩ hq => ?_
    --> x✝ : Q4;  i j k m : ℕ;  hq : (i, j, k, m) ∈ box4 a b c d  ⊢ (long)
    simp only [box4, mem_product] at hq
    --> hq : i ∈ range (size a) ∧ j ∈ range (size b) ∧ k ∈ range (size c) ∧ m ∈ range (size d)  ⊢ (long)
    obtain ⟨p, q, r, s⟩ := hq
    --> s1 : s✝ = 0 → b = c → ∀ (i j k m : ℕ), f i k j m = f i j k m
    --> s2 : s✝ ≠ 0 → c = d → ∀ (i j k m : ℕ), f i j m k = f i j k m;  p : i ∈ range (size a)
    --> q : j ∈ range (size b);  r : k ∈ range (size c);  s : m ∈ range (size d)  ⊢ (long)
    simp only [unc, box4, mem_product, ha.mem _ p, hb.mem _ q, hc.mem _ r, hd.mem _ s, ha.inv _ p, hb.inv _ q, hc.inv _ r,
      hd.inv _ s, hf _ p _ q _ r _ s, and_self]
  rw [← C]
  --> ⊢ … = ∑ q ∈ box4 a b c d, ↑(unc (wconj4 a b c d) q) * unc f q
  unfold wmix
  --> ⊢ ∑ q ∈ box4 a b c d, ↑(unc (fun i j k m => (if s = 0 then if b = c then half j k else 1 else if c = d then half k m else 1) * wconj4 a b c d i j k m) q) * unc f q = …
  split_ifs with h0 h1 h1
  --> h0 : s = 0;  h1 : b = c
  --> ⊢ ∑ x ∈ box4 a b c d, ↑(unc (fun i j k m => half j k * wconj4 a b c d i j k m) x) * unc f x = …
  · replace s1 := s1 h0 h1
    --> s1 : ∀ (i j k m : ℕ), f i k j m = f i j k m
    subst h1
    --> hc : Valid b
    --> hf : ∀ i ∈ range (size a), ∀ j ∈ range (size b), ∀ k ∈ range (size b), ∀ m ∈ range (size d), f (mate a i) (mate b j) (mate b k) (mate d m) = f i j k m
    --> s2 : s ≠ 0 → b = d → ∀ (i j k m : ℕ), f i j m k = f i j k m
    --> C : ∑ q ∈ box4 a b b d, ↑(unc (wconj4 a b b d) q) * unc f q = ∑ q ∈ box4 a b b d, unc f q
    --> ⊢ ∑ x ∈ box4 a b b d, ↑(unc (fun i j k m => half j k * wconj4 a b b d i j k m) x) * unc f x = ∑ q ∈ box4 a b b d, ↑(unc (wconj4 a b b d) q) * unc f q
    refine Eq.trans ?_ (sum_half (unc fun i j k m => (i, k, j, m)) (unc fun i j k m => j) (unc fun i j k m => k) _ fun ⟨i, j, k, m⟩ hq =>
      ⟨by simp only [box4, unc, mem_product] at hq ⊢; simp only [hq, and_self], rfl, rfl, rfl, by simp only [unc, wconj4, s1 i j k m]; /-> x✝ : Q4;  i j k m : ℕ;  hq : (i, j, k, m) ∈ box4 a b b d  ⊢ ↑(half (key a i + key b k + key b j + key d m) (key a (mate a i) + key b (mate b k) + key b (mate b j) + key d (mate d m))) * f i j k m = ↑(half (key a i + key b j + key b k + key d m) (key a (mate a i) + key b (mate b j) + key b (mate b k) + key d (mate d m))) * f i j k m -/ ac_rfl⟩)
    --> ⊢ … = ∑ i ∈ box4 a b b d, ↑(half (unc (fun i j k m => j) i) (unc (fun i j k m => k) i)) * (↑(unc (wconj4 a b b d) i) * unc f i)
    exact sum_congr rfl fun q _ => by simp only [unc]; push_cast; /-> q : Q4;  x✝ : q ∈ box4 a b b d  ⊢ ↑(half q.2.1 q.2.2.1) * ↑(wconj4 a b b d q.1 q.2.1 q.2.2.1 q.2.2.2) * f q.1 q.2.1 q.2.2.1 q.2.2.2 = ↑(half q.2.1 q.2.2.1) * (↑(wconj4 a b b d q.1 q.2.1 q.2.2.1 q.2.2.2) * f q.1 q.2.1 q.2.2.1 q.2.2.2) -/ ring
  --> h0 : s = 0;  h1 : ¬b = c
  --> ⊢ ∑ x ∈ box4 a b c d, ↑(unc (fun i j k m => 1 * wconj4 a b c d i j k m) x) * unc f x = …
  · simp only [one_mul]
  --> h0 : ¬s = 0;  h1 : c = d
  --> ⊢ ∑ x ∈ box4 a b c d, ↑(unc (fun i j k m => half k m * wconj4 a b c d i j k m) x) * unc f x = …
  · replace s2 := s2 h0 h1
    --> s2 : ∀ (i j k m : ℕ), f i j m k = f i j k m
    subst h1
    --> hd : Valid c
    --> hf : ∀ i ∈ range (size a), ∀ j ∈ range (size b), ∀ k ∈ range (size c), ∀ m ∈ range (size c), f (mate a i) (mate b j) (mate c k) (mate c m) = f i j k m
    --> C : ∑ q ∈ box4 a b c c, ↑(unc (wconj4 a b c c) q) * unc f q = ∑ q ∈ box4 a b c c, unc f q
    --> ⊢ ∑ x ∈ box4 a b c c, ↑(unc (fun i j k m => half k m * wconj4 a b c c i j k m) x) * unc f x = ∑ q ∈ box4 a b c c, ↑(unc (wconj4 a b c c) q) * unc f q
    refine Eq.trans ?_ (sum_half (unc fun i j k m => (i, j, m, k)) (unc fun i j k m => k) (unc fun i j k m => m) _ fun ⟨i, j, k, m⟩ hq =>
      ⟨by simp only [box4, unc, mem_product] at hq ⊢; simp only [hq, and_self], rfl, rfl, rfl, by simp only [unc, wconj4, s2 i j k m]; /-> x✝ : Q4;  i j k m : ℕ;  hq : (i, j, k, m) ∈ box4 a b c c  ⊢ ↑(half (key a i + key b j + key c m + key c k) (key a (mate a i) + key b (mate b j) + key c (mate c m) + key c (mate c k))) * f i j k m = ↑(half (key a i + key b j + key c k + key c m) (key a (mate a i) + key b (mate b j) + key c (mate c k) + key c (mate c m))) * f i j k m -/ ac_rfl⟩)
    --> ⊢ … = ∑ i ∈ box4 a b c c, ↑(half (unc (fun i j k m => k) i) (unc (fun i j k m => m) i)) * (↑(unc (wconj4 a b c c) i) * unc f i)
    exact sum_congr rfl fun q _ => by simp only [unc]; push_cast; /-> q : Q4;  x✝ : q ∈ box4 a b c c  ⊢ ↑(half q.2.2.1 q.2.2.2) * ↑(wconj4 a b c c q.1 q.2.1 q.2.2.1 q.2.2.2) * f q.1 q.2.1 q.2.2.1 q.2.2.2 = ↑(half q.2.2.1 q.2.2.2) * (↑(wconj4 a b c c q.1 q.2.1 q.2.2.1 q.2.2.2) * f q.1 q.2.1 q.2.2.1 q.2.2.2) -/ ring
  --> h0 : ¬s = 0;  h1 : ¬c = d
  --> ⊢ ∑ x ∈ box4 a b c d, ↑(unc (fun i j k m => 1 * wconj4 a b c d i j k m) x) * unc f x = …
  · simp only [one_mul]

lemma smix_err (F : Facts) (s : ℕ) {a b c d : ℕ} (ht : Valid t) (ha : Valid a) (hb : Valid b) (hc : Valid c) (hd : Valid d)
    (t0 : 0 ≤ tol) : |(KS s (gs t) (gs t) (gs a) (gs b) (gs c) (gs d)).re - pi32 ^ 3 * smix s t a b c d tol|
      ≤ pi32 ^ 3 * ((size a : ℝ) * (size b * (size c * size d)) * tol) := by
  let f := fun i j k m => (co a i * co b j * (co c k * co d m) *
    KS s (gs t) (gs t) (G (ex a i)) (G (ex b j)) (G (ex c k)) (G (ex d m))).re / pi32 ^ 3
  have E := weighted_err (s := box4 a b c d) (w := unc (wmix s a b c d)) (a := unc f) (x := tol)
    (b := unc (mix s t a b c d tol)) (fun ⟨i, j, k, m⟩ hq => by
      --> x✝ : Q4;  i j k m : ℕ;  hq : (i, j, k, m) ∈ box4 a b c d
      --> ⊢ |unc f (i, j, k, m) - unc (mix s t a b c d tol) (i, j, k, m)| ≤ tol
      simp only [box4, mem_product] at hq
      --> hq : i ∈ range (size a) ∧ j ∈ range (size b) ∧ k ∈ range (size c) ∧ m ∈ range (size d)
      obtain ⟨p, q, r, u⟩ := hq
      --> p : i ∈ range (size a);  q : j ∈ range (size b);  r : k ∈ range (size c);  u : m ∈ range (size d)
      replace p := ha.pos _ p; replace q := hb.pos _ q; replace r := hc.pos _ r; replace u := hd.pos _ u
      --> p : 0 < (ex a i).re;  q : 0 < (ex b j).re;  r : 0 < (ex c k).re;  u : 0 < (ex d m).re
      cfold [unc, f, mix, opp, adj, KS]
      split_ifs
      --> h✝ : s = 0  ⊢ (long)
      · convert scale_err (quad_err F ht t0 (pd_opp p q r u) (co a i * co b j * (co c k * co d m))) using 6
        --> ⊢ K (gs t) (G (ex a i)) (G (ex b j)) (G (ex c k)) (G (ex d m)) (gs t) = ↑pi32 ^ 3 * Psi t (J3 (ex a i + ex b j + ex c k + ex d m) (ex a i + ex c k) (-(ex c k + ex d m)) (ex a i + ex c k) (ex c k + ex d m) (-ex c k))
        rw [ht.k6 ht.good (good_G p) (good_G q) (good_G r) (good_G u), Psi, mul_sum]
        --> ⊢ ∑ i_1 ∈ range (size t), co t i_1 * K (gs t) (G (ex a i)) (G (ex b j)) (G (ex c k)) (G (ex d m)) (G (ex t i_1)) = ∑ i_1 ∈ range (size t), ↑pi32 ^ 3 * ∑ f ∈ range (size t), co t i_1 * co t f * J3 (ex a i + ex b j + ex c k + ex d m) (ex a i + ex c k) (-(ex c k + ex d m)) (ex a i + ex c k) (ex c k + ex d m) (-ex c k) (ex t i_1) (ex t f)
        refine sum_congr rfl fun e he => ?_
        --> e : ℕ;  he : e ∈ range (size t)
        --> ⊢ co t e * K (gs t) (G (ex a i)) (G (ex b j)) (G (ex c k)) (G (ex d m)) (G (ex t e)) = ↑pi32 ^ 3 * ∑ f ∈ range (size t), co t e * co t f * J3 (ex a i + ex b j + ex c k + ex d m) (ex a i + ex c k) (-(ex c k + ex d m)) (ex a i + ex c k) (ex c k + ex d m) (-ex c k) (ex t e) (ex t f)
        rw [ht.k1 (good_G p) (good_G q) (good_G r) (good_G u) (ht.goodG e he), mul_sum, mul_sum]
        --> ⊢ ∑ i_1 ∈ range (size t), co t e * (co t i_1 * K (G (ex t i_1)) (G (ex a i)) (G (ex b j)) (G (ex c k)) (G (ex d m)) (G (ex t e))) = ∑ i_1 ∈ range (size t), ↑pi32 ^ 3 * (co t e * co t i_1 * J3 (ex a i + ex b j + ex c k + ex d m) (ex a i + ex c k) (-(ex c k + ex d m)) (ex a i + ex c k) (ex c k + ex d m) (-ex c k) (ex t e) (ex t i_1))
        refine sum_congr rfl fun f hf => ?_
        --> f : ℕ;  hf : f ∈ range (size t)
        --> ⊢ co t e * (co t f * K (G (ex t f)) (G (ex a i)) (G (ex b j)) (G (ex c k)) (G (ex d m)) (G (ex t e))) = ↑pi32 ^ 3 * (co t e * co t f * J3 (ex a i + ex b j + ex c k + ex d m) (ex a i + ex c k) (-(ex c k + ex d m)) (ex a i + ex c k) (ex c k + ex d m) (-ex c k) (ex t e) (ex t f))
        rw [K_opp p q r u (ht.pos e he) (ht.pos f hf)]; /-> ⊢ co t e * (co t f * (↑pi32 ^ 3 * …)) = ↑pi32 ^ 3 * (co t e * co t f * J3 (ex a i + ex b j + ex c k + ex d m) (ex a i + ex c k) (-(ex c k + ex d m)) (ex a i + ex c k) (ex c k + ex d m) (-ex c k) (ex t e) (ex t f)) -/ ac_rfl
      --> h✝ : ¬s = 0  ⊢ (long)
      · convert scale_err (quad_err F ht t0 (pd_adj p q r u) (co a i * co b j * (co c k * co d m))) using 6
        --> ⊢ K (gs t) (gs t) (G (ex a i)) (G (ex b j)) (G (ex c k)) (G (ex d m)) = ↑pi32 ^ 3 * Psi t (J3 (ex a i + ex c k + ex d m) (-ex d m) (-ex c k) (ex b j + ex d m) (ex b j + ex c k) (-ex b j))
        rw [ht.k2 ht.good (good_G p) (good_G q) (good_G r) (good_G u), Psi, mul_sum]
        --> ⊢ ∑ i_1 ∈ range (size t), co t i_1 * K (gs t) (G (ex t i_1)) (G (ex a i)) (G (ex b j)) (G (ex c k)) (G (ex d m)) = ∑ i_1 ∈ range (size t), ↑pi32 ^ 3 * ∑ f ∈ range (size t), co t i_1 * co t f * J3 (ex a i + ex c k + ex d m) (-ex d m) (-ex c k) (ex b j + ex d m) (ex b j + ex c k) (-ex b j) (ex t i_1) (ex t f)
        refine sum_congr rfl fun e he => ?_
        --> e : ℕ;  he : e ∈ range (size t)
        --> ⊢ co t e * K (gs t) (G (ex t e)) (G (ex a i)) (G (ex b j)) (G (ex c k)) (G (ex d m)) = ↑pi32 ^ 3 * ∑ f ∈ range (size t), co t e * co t f * J3 (ex a i + ex c k + ex d m) (-ex d m) (-ex c k) (ex b j + ex d m) (ex b j + ex c k) (-ex b j) (ex t e) (ex t f)
        rw [ht.k1 (ht.goodG e he) (good_G p) (good_G q) (good_G r) (good_G u), mul_sum, mul_sum]
        --> ⊢ ∑ i_1 ∈ range (size t), co t e * (co t i_1 * K (G (ex t i_1)) (G (ex t e)) (G (ex a i)) (G (ex b j)) (G (ex c k)) (G (ex d m))) = ∑ i_1 ∈ range (size t), ↑pi32 ^ 3 * (co t e * co t i_1 * J3 (ex a i + ex c k + ex d m) (-ex d m) (-ex c k) (ex b j + ex d m) (ex b j + ex c k) (-ex b j) (ex t e) (ex t i_1))
        refine sum_congr rfl fun f hf => ?_
        --> f : ℕ;  hf : f ∈ range (size t)
        --> ⊢ co t e * (co t f * K (G (ex t f)) (G (ex t e)) (G (ex a i)) (G (ex b j)) (G (ex c k)) (G (ex d m))) = ↑pi32 ^ 3 * (co t e * co t f * J3 (ex a i + ex c k + ex d m) (-ex d m) (-ex c k) (ex b j + ex d m) (ex b j + ex c k) (-ex b j) (ex t e) (ex t f))
        rw [K_adj p q r u (ht.pos e he) (ht.pos f hf)]; /-> ⊢ co t e * (co t f * (↑pi32 ^ 3 * …)) = ↑pi32 ^ 3 * (co t e * co t f * J3 (ex a i + ex c k + ex d m) (-ex d m) (-ex c k) (ex b j + ex d m) (ex b j + ex c k) (-ex b j) (ex t e) (ex t f)) -/ ac_rfl)
    (sum_wmix ha hb hc hd f (fun i p j q k r m u => by
        --> i : ℕ;  p : i ∈ range (size a);  j : ℕ;  q : j ∈ range (size b);  k : ℕ;  r : k ∈ range (size c)
        --> m : ℕ;  u : m ∈ range (size d)  ⊢ f (mate a i) (mate b j) (mate c k) (mate d m) = f i j k m
        simp only [f]; congr 1; refine Eq.trans ?_ (Complex.conj_re _)
        --> ⊢ (co a (mate a i) * co b (mate b j) * (co c (mate c k) * co d (mate d m)) * KS s (gs t) (gs t) (G (ex a (mate a i))) (G (ex b (mate b j))) (G (ex c (mate c k))) (G (ex d (mate d m)))).re = ((starRingEnd ℂ) (co a i * co b j * (co c k * co d m) * KS s (gs t) (gs t) (G (ex a i)) (G (ex b j)) (G (ex c k)) (G (ex d m)))).re
        simp only [KS, apply_ite (starRingEnd ℂ), map_mul, K_conj, G_conj, ht.gs_conj, ha.ex _ p, hb.ex _ q, hc.ex _ r, hd.ex _ u,
          ha.co _ p, hb.co _ q, hc.co _ r, hd.co _ u])
      (fun h0 h1 i j k m => by simp only [f, KS, if_pos h0, h1]; rw [K12, K01, K23, K12]; congr 3; /-> h0 : s = 0;  h1 : b = c;  i j k m : ℕ  ⊢ co a i * co c k * (co c j * co d m) = co a i * co c j * (co c k * co d m) -/ ring)
      (fun h0 h1 i j k m => by simp only [f, KS, if_neg h0, h1]; rw [K12]; congr 3; /-> h0 : s ≠ 0;  h1 : c = d;  i j k m : ℕ  ⊢ co a i * co b j * (co d m * co d k) = co a i * co b j * (co d k * co d m) -/ ring))
    (sum_wmix ha hb hc hd (fun _ _ _ _ => tol) (by intros; rfl) (by intros; rfl) (by intros; /-> a✝¹ : s ≠ 0;  a✝ : c = d  ⊢ tol = tol -/ rfl))
  --> E : |∑ i ∈ box4 a b c d, unc f i - ∑ i ∈ box4 a b c d, if unc (wmix s a b c d) i = 0 then 0 else ↑(unc (wmix s a b c d) i) * unc (mix s t a b c d tol) i| ≤ ↑(#(box4 a b c d)) * tol
  apply unscale (pow_pos pi32_pos 3)
  --> ⊢ |… / pi32 ^ 3 - smix s t a b c d tol| ≤ … * tol
  simp only [box4, card_product, card_range, Nat.cast_mul (size _), sum_product, unc, f, ← sum_div, ← Complex.re_sum] at E
  refine le_of_eq_of_le (congrArg (fun z : ℂ => |z.re / pi32 ^ 3 - smix s t a b c d tol|) ?_) E
  --> ⊢ KS s (gs t) (gs t) (gs a) (gs b) (gs c) (gs d) = ∑ x ∈ range (size a), ∑ x_1 ∈ range (size b), ∑ x_2 ∈ range (size c), ∑ x_3 ∈ range (size d), co a x * co b x_1 * (co c x_2 * co d x_3) * KS s (gs t) (gs t) (G (ex a x)) (G (ex b x_1)) (G (ex c x_2)) (G (ex d x_3))
  unfold KS
  --> ⊢ (if s = 0 then K (gs t) (gs a) (gs b) (gs c) (gs d) (gs t) else K (gs t) (gs t) (gs a) (gs b) (gs c) (gs d)) = ∑ x ∈ range (size a), ∑ x_1 ∈ range (size b), ∑ x_2 ∈ range (size c), ∑ x_3 ∈ range (size d), … * if s = 0 then K (gs t) (G (ex a x)) (G (ex b x_1)) (G (ex c x_2)) (G (ex d x_3)) (gs t) else K (gs t) (gs t) (G (ex a x)) (G (ex b x_1)) (G (ex c x_2)) (G (ex d x_3))
  split_ifs
  --> h✝ : s = 0
  --> ⊢ … = ∑ x ∈ range (size a), ∑ x_1 ∈ range (size b), ∑ x_2 ∈ range (size c), ∑ x_3 ∈ range (size d), … * …
  · rw [ha.k2 ht.good hb.good hc.good hd.good ht.good]; refine sum_congr rfl fun i p => ?_
    --> i : ℕ;  p : i ∈ range (size a)
    --> ⊢ co a i * K (gs t) (G (ex a i)) (gs b) (gs c) (gs d) (gs t) = ∑ x ∈ range (size b), ∑ x_1 ∈ range (size c), ∑ x_2 ∈ range (size d), co a i * co b x * (co c x_1 * co d x_2) * K (gs t) (G (ex a i)) (G (ex b x)) (G (ex c x_1)) (G (ex d x_2)) (gs t)
    rw [hb.k3 ht.good (ha.goodG i p) hc.good hd.good ht.good, mul_sum]; refine sum_congr rfl fun j q => ?_
    --> j : ℕ;  q : j ∈ range (size b)
    --> ⊢ co a i * (co b j * K (gs t) (G (ex a i)) (G (ex b j)) (gs c) (gs d) (gs t)) = ∑ x ∈ range (size c), ∑ x_1 ∈ range (size d), co a i * co b j * (co c x * co d x_1) * K (gs t) (G (ex a i)) (G (ex b j)) (G (ex c x)) (G (ex d x_1)) (gs t)
    rw [hc.k4 ht.good (ha.goodG i p) (hb.goodG j q) hd.good ht.good, mul_sum, mul_sum]; refine sum_congr rfl fun k r => ?_
    --> k : ℕ;  r : k ∈ range (size c)
    --> ⊢ co a i * (co b j * (co c k * K (gs t) (G (ex a i)) (G (ex b j)) (G (ex c k)) (gs d) (gs t))) = ∑ x ∈ range (size d), co a i * co b j * (co c k * co d x) * K (gs t) (G (ex a i)) (G (ex b j)) (G (ex c k)) (G (ex d x)) (gs t)
    rw [hd.k5 ht.good (ha.goodG i p) (hb.goodG j q) (hc.goodG k r) ht.good]; /-> ⊢ co a i * (co b j * (co c k * ∑ i_1 ∈ range (size d), co d i_1 * K (gs t) (G (ex a i)) (G (ex b j)) (G (ex c k)) (G (ex d i_1)) (gs t))) = … -/ simp only [mul_sum, mul_assoc]
  --> h✝ : ¬s = 0
  --> ⊢ … = ∑ x ∈ range (size a), ∑ x_1 ∈ range (size b), ∑ x_2 ∈ range (size c), ∑ x_3 ∈ range (size d), … * …
  · rw [ha.k3 ht.good ht.good hb.good hc.good hd.good]; refine sum_congr rfl fun i p => ?_
    --> i : ℕ;  p : i ∈ range (size a)
    --> ⊢ co a i * K (gs t) (gs t) (G (ex a i)) (gs b) (gs c) (gs d) = ∑ x ∈ range (size b), ∑ x_1 ∈ range (size c), ∑ x_2 ∈ range (size d), co a i * co b x * (co c x_1 * co d x_2) * K (gs t) (gs t) (G (ex a i)) (G (ex b x)) (G (ex c x_1)) (G (ex d x_2))
    rw [hb.k4 ht.good ht.good (ha.goodG i p) hc.good hd.good, mul_sum]; refine sum_congr rfl fun j q => ?_
    --> j : ℕ;  q : j ∈ range (size b)
    --> ⊢ co a i * (co b j * K (gs t) (gs t) (G (ex a i)) (G (ex b j)) (gs c) (gs d)) = ∑ x ∈ range (size c), ∑ x_1 ∈ range (size d), co a i * co b j * (co c x * co d x_1) * K (gs t) (gs t) (G (ex a i)) (G (ex b j)) (G (ex c x)) (G (ex d x_1))
    rw [hc.k5 ht.good ht.good (ha.goodG i p) (hb.goodG j q) hd.good, mul_sum, mul_sum]; refine sum_congr rfl fun k r => ?_
    --> k : ℕ;  r : k ∈ range (size c)
    --> ⊢ co a i * (co b j * (co c k * K (gs t) (gs t) (G (ex a i)) (G (ex b j)) (G (ex c k)) (gs d))) = ∑ x ∈ range (size d), co a i * co b j * (co c k * co d x) * K (gs t) (gs t) (G (ex a i)) (G (ex b j)) (G (ex c k)) (G (ex d x))
    rw [hd.k6 ht.good ht.good (ha.goodG i p) (hb.goodG j q) (hc.goodG k r)]; /-> ⊢ co a i * (co b j * (co c k * ∑ i_1 ∈ range (size d), co d i_1 * K (gs t) (gs t) (G (ex a i)) (G (ex b j)) (G (ex c k)) (G (ex d i_1)))) = … -/ simp only [mul_sum, mul_assoc]

end V
end

/-! The rings, with and without a diagonal, are integrals of the square of a convolution. -/
noncomputable section
namespace V
open Numerics Finset ComplexConjugate

def vw (t : ℕ) (q : ℕ × ℕ) : ℂ := co t q.1 * co t q.2 * pw (ex t q.1 + ex t q.2)
def vx (t : ℕ) (q : ℕ × ℕ) : ℂ := ex t q.1 * ex t q.2 / (ex t q.1 + ex t q.2)
def sq0 (t : ℕ) : Finset (ℕ × ℕ) := range (size t) ×ˢ range (size t)
def vs (t : ℕ) (r : ℝ) : ℂ := ∑ q ∈ sq0 t, pi32 * vw t q * G (vx t q) r
def cv (f : ℝ → ℝ) (x : Space) : ℝ := ∫ y : Space, f ‖y‖ * f ‖x - y‖

variable {t s : ℕ}

lemma vx_pos (h : Valid t) {q} (hq : q ∈ sq0 t) : 0 < (vx t q).re := by
  have a := h.pos _ (mem_product.1 hq).1
  --> a : 0 < (ex t q.1).re
  have b := h.pos _ (mem_product.1 hq).2
  --> b : 0 < (ex t q.2).re
  convert inv_pos' (add_pos' (inv_pos' a) (inv_pos' b).le) using 2
  --> ⊢ vx t q = ((ex t q.1)⁻¹ + (ex t q.2)⁻¹)⁻¹
  rw [inv_add_inv (ne0 a) (ne0 b), inv_div, vx]

lemma vs_good (h : Valid t) : Good (vs t) := memLp_finsetSum _ fun q hq => MemLp.const_mul (good_G (vx_pos h hq)) _

lemma cv_eq (h : Valid t) (x : Space) : (cv (gr t) x : ℂ) = vs t ‖x‖ := by
  rw [cv, ← integral_complex_ofReal]
  --> ⊢ ∫ (x_1 : Space), ↑(gr t ‖x_1‖ * gr t ‖x - x_1‖) = vs t ‖x‖
  simp only [Complex.ofReal_mul, h.real, gs, sum_mul_sum, ← sum_product', mul_mul_mul_comm (co t _) (G _ _)]
  --> ⊢ ∫ (x_1 : Space), ∑ x_2 ∈ range (size t) ×ˢ range (size t), co t x_2.1 * co t x_2.2 * (G (ex t x_2.1) ‖x_1‖ * G (ex t x_2.2) ‖x - x_1‖) = vs t ‖x‖
  rw [integral_finsetSum]
  --> ⊢ ∑ i ∈ range (size t) ×ˢ range (size t), ∫ (a : Space), co t i.1 * co t i.2 * (G (ex t i.1) ‖a‖ * G (ex t i.2) ‖x - a‖) = vs t ‖x‖
  · refine sum_congr rfl fun q hq => ?_
    --> q : ℕ × ℕ;  hq : q ∈ sq0 t
    --> ⊢ ∫ (a : Space), co t q.1 * co t q.2 * (G (ex t q.1) ‖a‖ * G (ex t q.2) ‖x - a‖) = ↑pi32 * vw t q * G (vx t q) ‖x‖
    rw [integral_const_mul, conv_G (h.pos _ (mem_product.1 hq).1) (h.pos _ (mem_product.1 hq).2), vw, vx]; /-> ⊢ co t q.1 * co t q.2 * (↑pi32 * pw (ex t q.1 + ex t q.2) * G (ex t q.1 * ex t q.2 / (ex t q.1 + ex t q.2)) ‖x‖) = ↑pi32 * (co t q.1 * co t q.2 * pw (ex t q.1 + ex t q.2)) * G (ex t q.1 * ex t q.2 / (ex t q.1 + ex t q.2)) ‖x‖ -/ ring
  --> ⊢ ∀ i ∈ range (size t) ×ˢ range (size t), Integrable (fun x_1 => co t i.1 * co t i.2 * (G (ex t i.1) ‖x_1‖ * G (ex t i.2) ‖x - x_1‖)) volume
  · exact fun q hq => (MemLp.integrable_mul (h.goodG _ (mem_product.1 hq).1)
      (MemLp.comp_measurePreserving (h.goodG _ (mem_product.1 hq).2) (Measure.measurePreserving_sub_left volume x))).const_mul _

lemma vs_int (h : Valid t) {u : ℝ → ℂ} (hu : Good u) :
    ∫ x : Space, vs t ‖x‖ * u ‖x‖ = ∑ q ∈ sq0 t, pi32 * vw t q * ∫ x : Space, u ‖x‖ * G (vx t q) ‖x‖ := by
  simp only [← integral_const_mul]
  --> ⊢ ∫ (x : Space), vs t ‖x‖ * u ‖x‖ = ∑ x ∈ sq0 t, ∫ (a : Space), ↑pi32 * vw t x * (u ‖a‖ * G (vx t x) ‖a‖)
  rw [← integral_finsetSum _ fun q hq => (hu.int (good_G (vx_pos h hq))).const_mul _]
  --> ⊢ ∫ (x : Space), vs t ‖x‖ * u ‖x‖ = ∫ (a : Space), ∑ i ∈ sq0 t, ↑pi32 * vw t i * (u ‖a‖ * G (vx t i) ‖a‖)
  congr 1; ext x; rw [vs, sum_mul]; /-> x : Space  ⊢ ∑ i ∈ sq0 t, ↑pi32 * vw t i * G (vx t i) ‖x‖ * u ‖x‖ = ∑ i ∈ sq0 t, ↑pi32 * vw t i * (u ‖x‖ * G (vx t i) ‖x‖) -/ exact sum_congr rfl fun _ _ => by ring

def Tri (t : ℕ) (z : ℂ) : ℂ := Psi t (J2 z z (z * z))

lemma tri_eq (h : Valid t) {z : ℂ} (hz : 0 < z.re) : Tri t z = ∑ q ∈ sq0 t, vw t q * pw (z + vx t q) := by
  rw [Tri, Psi, ← sum_product']
  --> ⊢ ∑ x ∈ range (size t) ×ˢ range (size t), co t x.1 * co t x.2 * J2 z z (z * z) (ex t x.1) (ex t x.2) = …
  refine sum_congr rfl fun q hq => ?_
  --> q : ℕ × ℕ;  hq : q ∈ sq0 t
  --> ⊢ co t q.1 * co t q.2 * J2 z z (z * z) (ex t q.1) (ex t q.2) = vw t q * pw (z + vx t q)
  have a := h.pos _ (mem_product.1 hq).1
  --> a : 0 < (ex t q.1).re
  have b := h.pos _ (mem_product.1 hq).2
  --> b : 0 < (ex t q.2).re
  have c := add_pos' a hz.le
  --> c : 0 < (ex t q.1 + z).re
  have d := add_pos' a b.le
  --> d : 0 < (ex t q.1 + ex t q.2).re
  rw [J2, vw, mul_assoc (_ * _) (pw _), ← pw_mul c (add_pos' b ((pd_tri hz).ab _ a)), ← pw_mul d (add_pos' hz (vx_pos h hq).le), vx]
  --> ⊢ co t q.1 * co t q.2 * pw ((ex t q.1 + z) * (ex t q.2 + (z - z * z / (ex t q.1 + z)))) = co t q.1 * co t q.2 * pw ((ex t q.1 + ex t q.2) * (z + ex t q.1 * ex t q.2 / (ex t q.1 + ex t q.2)))
  have := ne0 c; have := ne0 d
  --> this✝ : ex t q.1 + z ≠ 0;  this : ex t q.1 + ex t q.2 ≠ 0
  congr 2; field_simp; /-> ⊢ (ex t q.1 + z) * ex t q.2 + z * (ex t q.1 + z - z) = z * (ex t q.1 + ex t q.2) + ex t q.1 * ex t q.2 -/ ring

lemma vs_G (h : Valid t) {z : ℂ} (hz : 0 < z.re) : ∫ x : Space, vs t ‖x‖ * G z ‖x‖ = (pi32 ^ 2 : ℝ) * Tri t z := by
  rw [vs_int h (good_G hz), tri_eq h hz, mul_sum]
  --> ⊢ ∑ q ∈ sq0 t, ↑pi32 * vw t q * ∫ (x : Space), G z ‖x‖ * G (vx t q) ‖x‖ = ∑ i ∈ sq0 t, ↑(pi32 ^ 2) * (vw t i * pw (z + vx t i))
  refine sum_congr rfl fun q hq => ?_
  --> q : ℕ × ℕ;  hq : q ∈ sq0 t
  --> ⊢ ↑pi32 * vw t q * ∫ (x : Space), G z ‖x‖ * G (vx t q) ‖x‖ = ↑(pi32 ^ 2) * (vw t q * pw (z + vx t q))
  simp only [G_mul, int_G (add_pos' hz (vx_pos h hq).le)]; push_cast; /-> ⊢ ↑pi32 * vw t q * (↑pi32 * pw (z + vx t q)) = ↑pi32 ^ 2 * (vw t q * pw (z + vx t q)) -/ ring

lemma tri_err (F : Facts) (h : Valid t) {z : ℂ} (hz : 0 < z.re) (w : ℂ) : |(w * Tri t z).re - tri t z.re z.im w.re w.im| ≤ tolerance 3 :=
  singles_err F h F.2.2.2.2.2.2.1.2.2.le (pd_tri hz) w

lemma tri_conj (h : Valid t) (z : ℂ) : conj (Tri t z) = Tri t (conj z) := by
  simp only [Tri, Psi, map_sum]
  --> ⊢ ∑ x ∈ range (size t), ∑ x_1 ∈ range (size t), (starRingEnd ℂ) (co t x * co t x_1 * J2 z z (z * z) (ex t x) (ex t x_1)) = ∑ e ∈ range (size t), ∑ f ∈ range (size t), co t e * co t f * J2 ((starRingEnd ℂ) z) ((starRingEnd ℂ) z) ((starRingEnd ℂ) z * (starRingEnd ℂ) z) (ex t e) (ex t f)
  refine h.sum fun i a => h.sum fun j b => ?_
  --> i : ℕ;  a : i ∈ range (size t);  j : ℕ;  b : j ∈ range (size t)
  --> ⊢ (starRingEnd ℂ) (co t i * co t j * J2 z z (z * z) (ex t i) (ex t j)) = co t (mate t i) * co t (mate t j) * J2 ((starRingEnd ℂ) z) ((starRingEnd ℂ) z) … (ex t (mate t i)) (ex t (mate t j))
  simp [J2, ← pw_conj, h.ex _ a, h.ex _ b, h.co _ a, h.co _ b]

lemma sum_wpair (h : Valid 7) (k : Valid t) (f : ℕ × ℕ → ℝ)
    (f1 : ∀ q ∈ range (size 7) ×ˢ range (size t), f (mate 7 q.1, mate t q.2) = f q) :
    ∑ q ∈ range (size 7) ×ˢ range (size t), wpair t q.1 q.2 * f q = ∑ q ∈ range (size 7) ×ˢ range (size t), f q :=
  sum_half (fun q => (mate 7 q.1, mate t q.2)) _ _ _ fun q hq => by
    --> ⊢ (mate 7 q.1, mate t q.2) ∈ range (size 7) ×ˢ range (size t) ∧ (mate 7 (mate 7 q.1, mate t q.2).1, mate t (mate 7 q.1, mate t q.2).2) = q ∧ key 7 (mate 7 q.1, mate t q.2).1 + key t (mate 7 q.1, mate t q.2).2 = key 7 (mate 7 q.1) + key t (mate t q.2) ∧ key 7 (mate 7 (mate 7 q.1, mate t q.2).1) + key t (mate t (mate 7 q.1, mate t q.2).2) = key 7 q.1 + key t q.2 ∧ f (mate 7 q.1, mate t q.2) = f q
    obtain ⟨a, b⟩ := mem_product.1 hq
    --> a : q.1 ∈ range (size 7);  b : q.2 ∈ range (size t)
    simp only [mem_product, h.mem _ a, k.mem _ b, h.inv _ a, k.inv _ b, f1 q hq, and_self]

lemma mul_err {p a b c : ℝ} (hp : 0 < p) (h : |a - b| ≤ c) : |p * a - p * b| ≤ p * c := by
  rw [← mul_sub, abs_mul, abs_of_pos hp]; /-> ⊢ p * |a - b| ≤ p * c -/ gcongr

lemma real_int {f : Space → ℝ} {z : ℂ} (h : ∫ x, (f x : ℂ) = z) : ∫ x, f x = z.re := by
  rw [← h, integral_complex_ofReal]; /-> ⊢ ∫ (x : Space), f x = (↑(∫ (x : Space), f x)).re -/ rfl

lemma ww_err (F : Facts) : |(∫ x, cv (gr 7) x * cv (gr 7) x) - ww| ≤ eww := by
  have h := valid F 7
  --> h : Valid 7
  have S : ∀ f : ℕ × ℕ → ℝ, (∀ q ∈ sq0 7, f (mate 7 q.1, mate 7 q.2) = f q) → (∀ q, f q.swap = f q) →
      ∑ q ∈ sq0 7, wring q.1 q.2 * f q = ∑ q ∈ sq0 7, f q := fun f f1 f2 => by
    --> f : ℕ × ℕ → ℝ;  f1 : ∀ q ∈ sq0 7, f (mate 7 q.1, mate 7 q.2) = f q
    --> f2 : ∀ (q : ℕ × ℕ), f q.swap = f q  ⊢ ∑ q ∈ sq0 7, ↑(wring q.1 q.2) * f q = ∑ q ∈ sq0 7, f q
    refine Eq.trans ?_ (sum_wpair h h f f1)
    --> ⊢ ∑ q ∈ sq0 7, ↑(wring q.1 q.2) * f q = ∑ q ∈ range (size 7) ×ˢ range (size 7), ↑(wpair 7 q.1 q.2) * f q
    refine Eq.trans ?_ (sum_half Prod.swap Prod.fst Prod.snd _ fun q hq =>
      ⟨mem_product.2 (mem_product.1 hq).symm, rfl, rfl, rfl, by simp only [wpair, f2, Prod.fst_swap, Prod.snd_swap, add_comm]⟩)
    --> ⊢ ∑ q ∈ sq0 7, ↑(wring q.1 q.2) * f q = ∑ i ∈ range (size 7) ×ˢ range (size 7), ↑(half i.1 i.2) * (↑(wpair 7 i.1 i.2) * f i)
    exact sum_congr rfl fun q _ => by simp only [wring]; push_cast; /-> q : ℕ × ℕ;  x✝ : q ∈ range (size 7) ×ˢ range (size 7)  ⊢ ↑(wpair 7 q.1 q.2) * ↑(half q.1 q.2) * f q = ↑(half q.1 q.2) * (↑(wpair 7 q.1 q.2) * f q) -/ ring
  have E := weighted_err (s := sq0 7) (w := fun q => wring q.1 q.2) (fun q hq => tri_err F h (vx_pos h hq) (vw 7 q))
    (S _ (fun q hq => by
      --> q : ℕ × ℕ;  hq : q ∈ sq0 7
      --> ⊢ (vw 7 (mate 7 q.1, mate 7 q.2) * Tri 7 (vx 7 (mate 7 q.1, mate 7 q.2))).re = (vw 7 q * Tri 7 (vx 7 q)).re
      obtain ⟨a, b⟩ := mem_product.1 hq
      --> a : q.1 ∈ range (size 7);  b : q.2 ∈ range (size 7)
      refine Eq.trans ?_ (Complex.conj_re _)
      --> ⊢ … = ((starRingEnd ℂ) (vw 7 q * Tri 7 (vx 7 q))).re
      simp only [vw, vx, map_mul, tri_conj h, ← pw_conj, map_div₀, map_add, h.ex _ a, h.ex _ b, h.co _ a, h.co _ b])
      (fun q => by simp only [vw, vx, Prod.fst_swap, Prod.snd_swap, add_comm, mul_comm]))
    (S _ (fun _ _ => rfl) fun _ => rfl)
  --> E : |∑ i ∈ sq0 7, (vw 7 i * Tri 7 (vx 7 i)).re - ∑ i ∈ sq0 7, if wring i.1 i.2 = 0 then 0 else ↑(wring i.1 i.2) * tri 7 (vx 7 i).re (vx 7 i).im (vw 7 i).re (vw 7 i).im| ≤ ↑(#(sq0 7)) * tolerance 3
  rw [real_int (z := (pi32 ^ 3 : ℝ) * ∑ q ∈ sq0 7, vw 7 q * Tri 7 (vx 7 q)), Complex.re_ofReal_mul, Complex.re_sum]
  --> ⊢ |pi32 ^ 3 * ∑ i ∈ sq0 7, (vw 7 i * Tri 7 (vx 7 i)).re - ww| ≤ eww
  · apply mul_err (pow_pos pi32_pos 3)
    --> ⊢ |… - ∑ i ∈ range (size 7), ∑ j ∈ range (size 7), if wring i j = 0 then 0 else ↑(wring i j) * tri2 (ex_r 7 i) (ex_i 7 i) (ex_r 7 j) (ex_i 7 j) (mr (co_r 7 i) (co_i 7 i) (co_r 7 j) (co_i 7 j)) (mi (co_r 7 i) (co_i 7 i) (co_r 7 j) (co_i 7 j))| ≤ ↑(size 7) * ↑(size 7) * tolerance 3
    simp only [sq0, sum_product, card_product, card_range, Nat.cast_mul] at E ⊢
    --> E : |∑ x ∈ range (size 7), ∑ y ∈ range (size 7), (vw 7 (x, y) * Tri 7 (vx 7 (x, y))).re - ∑ x ∈ range (size 7), ∑ x_1 ∈ range (size 7), if wring x x_1 = 0 then 0 else ↑(wring x x_1) * tri 7 (vx 7 (x, x_1)).re (vx 7 (x, x_1)).im (vw 7 (x, x_1)).re (vw 7 (x, x_1)).im| ≤ ↑(size 7) * ↑(size 7) * tolerance 3
    --> ⊢ |∑ x ∈ range (size 7), ∑ y ∈ range (size 7), (vw 7 (x, y) * Tri 7 (vx 7 (x, y))).re - …| ≤ ↑(size 7) * ↑(size 7) * tolerance 3
    refine le_of_eq_of_le ?_ E
    --> ⊢ … = |∑ x ∈ range (size 7), ∑ y ∈ range (size 7), (vw 7 (x, y) * Tri 7 (vx 7 (x, y))).re - ∑ x ∈ range (size 7), ∑ x_1 ∈ range (size 7), if wring x x_1 = 0 then 0 else ↑(wring x x_1) * tri 7 (vx 7 (x, x_1)).re (vx 7 (x, x_1)).im (vw 7 (x, x_1)).re (vw 7 (x, x_1)).im|
    cfold [tri2, vw, vx]
  --> ⊢ ∫ (x : Space), ↑(cv (gr 7) x * cv (gr 7) x) = ↑(pi32 ^ 3) * ∑ q ∈ sq0 7, vw 7 q * Tri 7 (vx 7 q)
  · simp only [Complex.ofReal_mul, cv_eq h]
    --> ⊢ ∫ (x : Space), vs 7 ‖x‖ * vs 7 ‖x‖ = ↑(pi32 ^ 3) * ∑ q ∈ sq0 7, vw 7 q * Tri 7 (vx 7 q)
    rw [vs_int h (vs_good h), mul_sum]
    --> ⊢ ∑ q ∈ sq0 7, ↑pi32 * vw 7 q * ∫ (x : Space), vs 7 ‖x‖ * G (vx 7 q) ‖x‖ = ∑ i ∈ sq0 7, ↑(pi32 ^ 3) * (vw 7 i * Tri 7 (vx 7 i))
    exact sum_congr rfl fun q hq => by rw [vs_G h (vx_pos h hq)]; push_cast; /-> q : ℕ × ℕ;  hq : q ∈ sq0 7  ⊢ ↑pi32 * vw 7 q * (↑pi32 ^ 2 * Tri 7 (vx 7 q)) = ↑pi32 ^ 3 * (vw 7 q * Tri 7 (vx 7 q)) -/ ring

lemma uv_err (F : Facts) (h : Valid t) : |(∫ x, gr 3 ‖x‖ * cv (gr t) x) - overlap t| ≤ euv := by
  have k := valid F 3
  --> k : Valid 3
  rw [real_int (z := (pi32 ^ 2 : ℝ) * ∑ i ∈ range (size 3), co 3 i * Tri t (ex 3 i)), Complex.re_ofReal_mul, Complex.re_sum]
  --> ⊢ |pi32 ^ 2 * ∑ i ∈ range (size 3), (co 3 i * Tri t (ex 3 i)).re - overlap t| ≤ euv
  · exact mul_err (pow_pos pi32_pos 2) (sum_err fun i hi => tri_err F h (k.pos i hi) (co 3 i))
  --> ⊢ ∫ (x : Space), ↑(gr 3 ‖x‖ * cv (gr t) x) = ↑(pi32 ^ 2) * ∑ i ∈ range (size 3), co 3 i * Tri t (ex 3 i)
  · simp only [Complex.ofReal_mul, cv_eq h, k.real]
    --> ⊢ ∫ (x : Space), gs 3 ‖x‖ * vs t ‖x‖ = ↑(pi32 ^ 2) * ∑ i ∈ range (size 3), co 3 i * Tri t (ex 3 i)
    rw [k.int_mul (vs_good h), mul_sum]
    --> ⊢ ∑ i ∈ range (size 3), co 3 i * ∫ (x : Space), vs t ‖x‖ * G (ex 3 i) ‖x‖ = ∑ i ∈ range (size 3), ↑(pi32 ^ 2) * (co 3 i * Tri t (ex 3 i))
    exact sum_congr rfl fun i hi => by rw [vs_G h (k.pos i hi)]; /-> i : ℕ;  hi : i ∈ range (size 3)  ⊢ co 3 i * (↑(pi32 ^ 2) * Tri t (ex 3 i)) = ↑(pi32 ^ 2) * (co 3 i * Tri t (ex 3 i)) -/ ring

lemma prod_int (F : Facts) {u : ℝ → ℂ} (hu : Good u) {t : ℕ} (h : Valid t) :
    ∫ x : Space, gs t ‖x‖ * (gs 3 ‖x‖ * u ‖x‖) = ∑ i ∈ range (size t), ∑ j ∈ range (size 3),
      co t i * co 3 j * ∫ x : Space, u ‖x‖ * G (ex t i + ex 3 j) ‖x‖ := by
  simp only [← integral_const_mul, ← sum_product']
  --> ⊢ … = ∑ x ∈ range (size t) ×ˢ range (size 3), ∫ (a : Space), co t x.1 * co 3 x.2 * (u ‖a‖ * G (ex t x.1 + ex 3 x.2) ‖a‖)
  rw [← integral_finsetSum _ fun q hq => (hu.int (good_G (add_pos' (h.pos _ (mem_product.1 hq).1)
    ((valid F 3).pos _ (mem_product.1 hq).2).le))).const_mul _]
  --> ⊢ … = ∫ (a : Space), ∑ i ∈ range (size t) ×ˢ range (size 3), co t i.1 * co 3 i.2 * (u ‖a‖ * G (ex t i.1 + ex 3 i.2) ‖a‖)
  congr 1; ext x; rw [← mul_assoc, gs, gs, sum_mul_sum, ← sum_product', sum_mul]
  --> x : Space
  --> ⊢ ∑ i ∈ range (size t) ×ˢ range (size 3), co t i.1 * G (ex t i.1) ‖x‖ * (co 3 i.2 * G (ex 3 i.2) ‖x‖) * u ‖x‖ = ∑ i ∈ range (size t) ×ˢ range (size 3), co t i.1 * co 3 i.2 * (u ‖x‖ * G (ex t i.1 + ex 3 i.2) ‖x‖)
  exact sum_congr rfl fun _ _ => by rw [← G_mul]; /-> x✝¹ : ℕ × ℕ;  x✝ : x✝¹ ∈ range (size t) ×ˢ range (size 3)  ⊢ co t x✝¹.1 * G (ex t x✝¹.1) ‖x‖ * (co 3 x✝¹.2 * G (ex 3 x✝¹.2) ‖x‖) * u ‖x‖ = co t x✝¹.1 * co 3 x✝¹.2 * (u ‖x‖ * (G (ex t x✝¹.1) ‖x‖ * G (ex 3 x✝¹.2) ‖x‖)) -/ ring

lemma fuv_err (F : Facts) : |(∫ x, gr 7 ‖x‖ * (gr 3 ‖x‖ * cv (gr 0) x)) - fuv| ≤ efuv := by
  have g := valid F 0
  --> g : Valid 0
  have h := valid F 7
  --> h : Valid 7
  have k := valid F 3
  --> k : Valid 3
  have E := weighted_err (s := range (size 7) ×ˢ range (size 3)) (w := fun q => wpair 3 q.1 q.2)
    (fun q hq => tri_err F g (add_pos' (h.pos _ (mem_product.1 hq).1) (k.pos _ (mem_product.1 hq).2).le) (co 7 q.1 * co 3 q.2))
    (sum_wpair h k _ fun q hq => by
      --> q : ℕ × ℕ;  hq : q ∈ range (size 7) ×ˢ range (size 3)
      --> ⊢ (co 7 (mate 7 q.1, mate 3 q.2).1 * co 3 (mate 7 q.1, mate 3 q.2).2 * Tri 0 (ex 7 (mate 7 q.1, mate 3 q.2).1 + ex 3 (mate 7 q.1, mate 3 q.2).2)).re = (co 7 q.1 * co 3 q.2 * Tri 0 (ex 7 q.1 + ex 3 q.2)).re
      obtain ⟨a, b⟩ := mem_product.1 hq
      --> a : q.1 ∈ range (size 7);  b : q.2 ∈ range (size 3)
      refine Eq.trans ?_ (Complex.conj_re _)
      --> ⊢ … = ((starRingEnd ℂ) …).re
      simp only [map_mul, tri_conj g, map_add, h.ex _ a, k.ex _ b, h.co _ a, k.co _ b])
    (sum_wpair h k _ fun _ _ => rfl)
  --> E : |∑ i ∈ range (size 7) ×ˢ range (size 3), (co 7 i.1 * co 3 i.2 * Tri 0 (ex 7 i.1 + ex 3 i.2)).re - ∑ i ∈ range (size 7) ×ˢ range (size 3), if wpair 3 i.1 i.2 = 0 then 0 else ↑(wpair 3 i.1 i.2) * tri 0 (ex 7 i.1 + ex 3 i.2).re (ex 7 i.1 + ex 3 i.2).im (co 7 i.1 * co 3 i.2).re (co 7 i.1 * co 3 i.2).im| ≤ ↑(#(range (size 7) ×ˢ range (size 3))) * tolerance 3
  rw [real_int (z := (pi32 ^ 2 : ℝ) * ∑ i ∈ range (size 7), ∑ j ∈ range (size 3), co 7 i * co 3 j * Tri 0 (ex 7 i + ex 3 j)),
    Complex.re_ofReal_mul]
  --> ⊢ |pi32 ^ 2 * (∑ i ∈ range (size 7), ∑ j ∈ range (size 3), co 7 i * co 3 j * Tri 0 (ex 7 i + ex 3 j)).re - fuv| ≤ efuv
  · simp only [Complex.re_sum]
    --> ⊢ |pi32 ^ 2 * ∑ x ∈ range (size 7), ∑ i ∈ range (size 3), (co 7 x * co 3 i * Tri 0 (ex 7 x + ex 3 i)).re - fuv| ≤ efuv
    simp only [sum_product, card_product, card_range, Nat.cast_mul] at E
    --> E : |∑ x ∈ range (size 7), ∑ x_1 ∈ range (size 3), (co 7 x * co 3 x_1 * Tri 0 (ex 7 x + ex 3 x_1)).re - ∑ x ∈ range (size 7), ∑ x_1 ∈ range (size 3), if wpair 3 x x_1 = 0 then 0 else ↑(wpair 3 x x_1) * tri 0 (ex 7 x + ex 3 x_1).re (ex 7 x + ex 3 x_1).im (co 7 x * co 3 x_1).re (co 7 x * co 3 x_1).im| ≤ ↑(size 7) * ↑(size 3) * tolerance 3
    exact mul_err (pow_pos pi32_pos 2) E
  --> ⊢ ∫ (x : Space), ↑(gr 7 ‖x‖ * (gr 3 ‖x‖ * cv (gr 0) x)) = ↑(pi32 ^ 2) * ∑ i ∈ range (size 7), ∑ j ∈ range (size 3), co 7 i * co 3 j * Tri 0 (ex 7 i + ex 3 j)
  · simp only [Complex.ofReal_mul, cv_eq g, k.real, h.real, prod_int F (vs_good g) h, mul_sum]
    --> ⊢ ∑ i ∈ range (size 7), ∑ j ∈ range (size 3), co 7 i * co 3 j * ∫ (x : Space), vs 0 ‖x‖ * G (ex 7 i + ex 3 j) ‖x‖ = ∑ x ∈ range (size 7), ∑ i ∈ range (size 3), ↑(pi32 ^ 2) * (co 7 x * co 3 i * Tri 0 (ex 7 x + ex 3 i))
    exact sum_congr rfl fun i hi => sum_congr rfl fun j hj => by rw [vs_G g (add_pos' (h.pos i hi) (k.pos j hj).le)]; /-> i : ℕ;  hi : i ∈ range (size 7);  j : ℕ;  hj : j ∈ range (size 3)  ⊢ co 7 i * co 3 j * (↑(pi32 ^ 2) * Tri 0 (ex 7 i + ex 3 j)) = ↑(pi32 ^ 2) * (co 7 i * co 3 j * Tri 0 (ex 7 i + ex 3 j)) -/ ring

lemma fuu_eq (F : Facts) (h : Valid t) : ∫ x : Space, gr t ‖x‖ * (gr 3 ‖x‖ * gr 3 ‖x‖) = weighted t := by
  have k := valid F 3
  --> k : Valid 3
  cfold [weighted, f_direct, ← Complex.re_ofReal_mul]
  --> ⊢ … = (↑pi32 * ∑ i ∈ range (size 3), ∑ i_1 ∈ range (size 3), co 3 i * co 3 i_1 * Phi t (ex 3 i + ex 3 i_1)).re
  apply real_int
  --> ⊢ ∫ (x : Space), ↑(gr t ‖x‖ * (gr 3 ‖x‖ * gr 3 ‖x‖)) = ↑pi32 * …
  simp only [Complex.ofReal_mul, k.real, h.real, mul_rotate' (gs t _), prod_int F h.good k, mul_sum]
  --> ⊢ ∑ i ∈ range (size 3), ∑ j ∈ range (size 3), co 3 i * co 3 j * ∫ (x : Space), gs t ‖x‖ * G (ex 3 i + ex 3 j) ‖x‖ = ∑ x ∈ range (size 3), ∑ i ∈ range (size 3), ↑pi32 * (co 3 x * co 3 i * Phi t (ex 3 x + ex 3 i))
  exact sum_congr rfl fun i hi => sum_congr rfl fun j hj => by rw [h.int_G (add_pos' (k.pos i hi) (k.pos j hj).le)]; /-> i : ℕ;  hi : i ∈ range (size 3);  j : ℕ;  hj : j ∈ range (size 3)  ⊢ co 3 i * co 3 j * (↑pi32 * Phi t (ex 3 i + ex 3 j)) = ↑pi32 * (co 3 i * co 3 j * Phi t (ex 3 i + ex 3 j)) -/ ring

def lor (x : Space) : ℝ := (1 + ‖x‖ ^ 2)⁻¹

lemma lor_pos (x : Space) : 0 < lor x := by unfold lor; positivity
lemma lor_le (x : Space) : lor x ≤ 1 := inv_le_one_of_one_le₀ (by simp)

lemma lor_int : Integrable (fun x => lor x ^ 2) ∧ ∫ x, lor x ^ 2 ≤ 20 := by
  have b : ∀ y : ℝ, y ^ 2 * (1 + y ^ 2)⁻¹ ^ 2 ≤ (1 + y ^ 2)⁻¹ := fun y => by field_simp; /-> y : ℝ  ⊢ y ^ 2 ≤ 1 + y ^ 2 -/ linarith
  have i : Integrable fun y : ℝ => y ^ 2 * (1 + y ^ 2)⁻¹ ^ 2 :=
    integrable_inv_one_add_sq.mono' (Measurable.aestronglyMeasurable (by fun_prop))
      (ae_of_all _ fun y => by rw [Real.norm_of_nonneg (by positivity)]; /-> y : ℝ  ⊢ y ^ 2 * (1 + y ^ 2)⁻¹ ^ 2 ≤ (1 + y ^ 2)⁻¹ -/ exact b y)
  constructor
  --> ⊢ Integrable (fun x => lor x ^ 2) volume
  · exact (integrable_fun_norm_addHaar volume (f := fun y => (1 + y ^ 2)⁻¹ ^ 2)).2 (by simpa using i.integrableOn)
  --> ⊢ ∫ (x : Space), lor x ^ 2 ≤ 20
  · have h := integral_mono (μ := volume.restrict (Set.Ioi 0)) i.integrableOn integrable_inv_one_add_sq.integrableOn b
    --> h : ∫ (x : ℝ) in Set.Ioi 0, x ^ 2 * (1 + x ^ 2)⁻¹ ^ 2 ≤ ∫ (x : ℝ) in Set.Ioi 0, (1 + x ^ 2)⁻¹
    rw [integral_Ioi_inv_one_add_sq] at h
    --> h : ∫ (x : ℝ) in Set.Ioi 0, x ^ 2 * (1 + x ^ 2)⁻¹ ^ 2 ≤ Real.pi / 2 - Real.arctan 0
    refine (integral_fun_norm_addHaar (volume : Measure Space) fun y => (1 + y ^ 2)⁻¹ ^ 2).le.trans ?_
    --> ⊢ Module.finrank ℝ Space • volume.real (Metric.ball 0 1) • ∫ (y : ℝ) in Set.Ioi 0, y ^ (Module.finrank ℝ Space - 1) • (1 + y ^ 2)⁻¹ ^ 2 ≤ 20
    simp [Measure.real, ENNReal.toReal_ofReal (by positivity : 0 ≤ Real.pi * 4 / 3)] at h ⊢
    --> h : ∫ (x : ℝ) in Set.Ioi 0, x ^ 2 * ((1 + x ^ 2) ^ 2)⁻¹ ≤ Real.pi / 2
    --> ⊢ 3 * (Real.pi * 4 / 3 * ∫ (y : ℝ) in Set.Ioi 0, y ^ 2 * ((1 + y ^ 2) ^ 2)⁻¹) ≤ 20
    nlinarith [Real.pi_pos, Real.pi_lt_d2]

lemma lor_conv (x y : Space) : lor y * lor (x - y) ≤ 2 * lor x * (lor y + lor (x - y)) := by
  have := norm_le_norm_add_norm_sub' x y
  --> this : ‖x‖ ≤ ‖y‖ + ‖x - y‖
  have : ‖x‖ ^ 2 ≤ (‖y‖ + ‖x - y‖) ^ 2 := by gcongr
  unfold lor; field_simp; /-> ⊢ 1 + ‖x‖ ^ 2 ≤ 2 * (1 + ‖x - y‖ ^ 2 + (1 + ‖y‖ ^ 2)) -/ nlinarith [sq_nonneg (‖y‖ - ‖x - y‖)]

@[fun_prop] lemma ff_meas : Measurable ff := by unfold ff boltz; /-> ⊢ Measurable fun r => Real.exp (-(4 * (1 / r ^ (2 * pwr) - 1 / r ^ pwr)) / temp) - 1 -/ fun_prop
@[fun_prop] lemma gr_meas (t : ℕ) : Measurable (gr t) := by unfold gr gs G; /-> ⊢ Measurable fun r => (∑ i ∈ range (size t), co t i * Complex.exp (-ex t i * ↑r ^ 2)).re -/ fun_prop

lemma eps_nonneg (F : Facts) (hs : s < 2) : 0 ≤ eps s := le_trans (by positivity) (approx F hs one_pos).1

lemma bounds (F : Facts) (hs : s < 2) : ∀ᵐ x : Space, |ff ‖x‖ - gr (7 * s) ‖x‖| ≤ eps s * lor x ∧
    |ff ‖x‖| ≤ envelope s * lor x ^ 2 ∧ |gr (7 * s) ‖x‖| ≤ envelope s * lor x ^ 2 := by
  filter_upwards [Measure.ae_ne volume 0] with x hx
  --> x : Space;  hx : x ≠ 0
  obtain ⟨a, b⟩ := approx F hs (norm_pos_iff.2 hx)
  --> a : |ff ‖x‖ - gr (7 * s) ‖x‖| * (1 + ‖x‖ ^ 2) ≤ eps s
  --> b : |ff ‖x‖ - gr (7 * s) ‖x‖| * (1 + ‖x‖ ^ 2) ^ 2 ≤ eps s * (1 + far s ^ 2)
  have c := ff_env F (norm_nonneg x)
  --> c : |ff ‖x‖| * (1 + ‖x‖ ^ 2) ^ 2 ≤ 4 * fsup * (1 + 4 / temp)
  have := eps_nonneg F hs
  --> this : 0 ≤ eps s
  rw [lor, inv_pow, le_mul_inv_iff₀ (by positivity), le_mul_inv_iff₀ (by positivity), le_mul_inv_iff₀ (by positivity), envelope]
  --> ⊢ |ff ‖x‖ - gr (7 * s) ‖x‖| * (1 + ‖x‖ ^ 2) ≤ eps s ∧ |ff ‖x‖| * (1 + ‖x‖ ^ 2) ^ 2 ≤ 4 * fsup * (1 + 4 / temp) + eps s * (1 + far s ^ 2) ∧ |gr (7 * s) ‖x‖| * (1 + ‖x‖ ^ 2) ^ 2 ≤ 4 * fsup * (1 + 4 / temp) + eps s * (1 + far s ^ 2)
  refine ⟨a, c.trans (le_add_of_nonneg_right (by positivity)), le_trans ?_ (add_le_add c b)⟩
  --> ⊢ … ≤ |ff ‖x‖| * (1 + ‖x‖ ^ 2) ^ 2 + |ff ‖x‖ - gr (7 * s) ‖x‖| * (1 + ‖x‖ ^ 2) ^ 2
  rw [← add_mul]; gcongr; /-> ⊢ |gr (7 * s) ‖x‖| ≤ |ff ‖x‖| + |ff ‖x‖ - gr (7 * s) ‖x‖| -/ simpa using abs_sub (ff ‖x‖) (ff ‖x‖ - gr (7 * s) ‖x‖)

lemma env_nonneg (F : Facts) (hs : s < 2) : 0 ≤ envelope s := by
  have := eps_nonneg F hs
  --> this : 0 ≤ eps s
  have := F.2.2.2.1.1
  --> this : 0 < temp
  unfold envelope fsup; /-> ⊢ 0 ≤ 4 * Real.exp (1 / temp) * (1 + 4 / temp) + eps s * (1 + far s ^ 2) -/ positivity

lemma ff_int (F : Facts) : Integrable fun x : Space => ff ‖x‖ :=
  (lor_int.1.const_mul (envelope 0)).mono' (Measurable.aestronglyMeasurable (by fun_prop)) ((bounds F two_pos).mono fun _ h => h.2.1)

lemma cv_close (F : Facts) (hs : s < 2) (x : Space) : |cv ff x - cv (gr (7 * s)) x| ≤ econv s * lor x := by
  have e0 := eps_nonneg F hs
  --> e0 : 0 ≤ eps s
  have e1 := env_nonneg F hs
  --> e1 : 0 ≤ envelope s
  have l0 := lor_pos x
  --> l0 : 0 < lor x
  have m := Measure.measurePreserving_sub_left volume x
  --> m : MeasurePreserving (fun t => x - t) volume volume
  have g : MemLp (fun x : Space => gr (7 * s) ‖x‖) 2 := MemLp.re (valid F (7 * s)).good
  have i1 : Integrable fun y => ff ‖y‖ * ff ‖x - y‖ :=
    (ff_int F).mul_bdd (Measurable.aestronglyMeasurable (by fun_prop)) (ae_of_all _ fun y => ff_le F.2.2.2.1.1 _)
  have i2 : Integrable fun y => gr (7 * s) ‖y‖ * gr (7 * s) ‖x - y‖ := g.integrable_mul (g.comp_measurePreserving m)
  have i3 := lor_int.1.comp_sub_left x
  --> i3 : Integrable (fun t => lor (x - t) ^ 2) volume
  rw [cv, cv, ← integral_sub i1 i2]
  --> ⊢ |∫ (a : Space), ff ‖a‖ * ff ‖x - a‖ - gr (7 * s) ‖a‖ * gr (7 * s) ‖x - a‖| ≤ econv s * lor x
  refine (norm_integral_le_of_norm_le (G := ℝ) (g := fun y => 4 * eps s * envelope s * lor x * (lor y ^ 2 + lor (x - y) ^ 2))
    ((lor_int.1.add i3).const_mul _) ?_).trans ?_
  --> ⊢ ∀ᵐ (x_1 : Space), ‖ff ‖x_1‖ * ff ‖x - x_1‖ - gr (7 * s) ‖x_1‖ * gr (7 * s) ‖x - x_1‖‖ ≤ 4 * eps s * envelope s * lor x * (lor x_1 ^ 2 + lor (x - x_1) ^ 2)
  · filter_upwards [bounds F hs, m.quasiMeasurePreserving.ae (bounds F hs)] with y a b
    --> y : Space
    --> a : |ff ‖y‖ - gr (7 * s) ‖y‖| ≤ eps s * lor y ∧ |ff ‖y‖| ≤ envelope s * lor y ^ 2 ∧ |gr (7 * s) ‖y‖| ≤ envelope s * lor y ^ 2
    --> b : |ff ‖x - y‖ - gr (7 * s) ‖x - y‖| ≤ eps s * lor (x - y) ∧ |ff ‖x - y‖| ≤ envelope s * lor (x - y) ^ 2 ∧ |gr (7 * s) ‖x - y‖| ≤ envelope s * lor (x - y) ^ 2
    --> ⊢ ‖ff ‖y‖ * ff ‖x - y‖ - gr (7 * s) ‖y‖ * gr (7 * s) ‖x - y‖‖ ≤ 4 * eps s * envelope s * lor x * (lor y ^ 2 + lor (x - y) ^ 2)
    have l1 := lor_pos y
    --> l1 : 0 < lor y
    have l2 := lor_pos (x - y)
    --> l2 : 0 < lor (x - y)
    have := norm_add_le_of_le (norm_mul_le_of_le (α := ℝ) a.1 b.2.1) (norm_mul_le_of_le (α := ℝ) a.2.2 b.1)
    --> this : ‖(ff ‖y‖ - gr (7 * s) ‖y‖) * ff ‖x - y‖ + gr (7 * s) ‖y‖ * (ff ‖x - y‖ - gr (7 * s) ‖x - y‖)‖ ≤ eps s * lor y * (envelope s * lor (x - y) ^ 2) + envelope s * lor y ^ 2 * (eps s * lor (x - y))
    refine le_trans (le_of_eq (by congr 1; ring)) (this.trans ?_)
    --> ⊢ eps s * lor y * (envelope s * lor (x - y) ^ 2) + envelope s * lor y ^ 2 * (eps s * lor (x - y)) ≤ …
    have h1 := mul_le_mul_of_nonneg_left (lor_conv x y) (by positivity : 0 ≤ eps s * envelope s * (lor y + lor (x - y)))
    --> h1 : eps s * envelope s * (lor y + lor (x - y)) * (lor y * lor (x - y)) ≤ eps s * envelope s * (lor y + lor (x - y)) * (2 * lor x * (lor y + lor (x - y)))
    have h2 : 0 ≤ eps s * envelope s * lor x * (lor y - lor (x - y)) ^ 2 := by positivity
    linarith
  --> ⊢ ∫ (x_1 : Space), 4 * eps s * envelope s * lor x * (lor x_1 ^ 2 + lor (x - x_1) ^ 2) ≤ econv s * lor x
  · rw [integral_const_mul, integral_add lor_int.1 i3, integral_sub_left_eq_self (fun y => lor y ^ 2), econv]
    --> ⊢ 4 * eps s * envelope s * lor x * ((∫ (a : Space), lor a ^ 2) + ∫ (x : Space), lor x ^ 2 ∂volume) ≤ 160 * eps s * envelope s * lor x
    grw [lor_int.2]; /-> ⊢ 4 * eps s * envelope s * lor x * (20 + 20) ≤ 160 * eps s * envelope s * lor x -/ linarith

/-- `f` is integrable, with integral `I`. -/
def Has (f : Space → ℝ) (I : ℝ) : Prop := Integrable f ∧ ∫ x, f x = I
lemma has {f : Space → ℝ} (h : Integrable f) : Has f (∫ x, f x) := ⟨h, rfl⟩
lemma Has.add {f g I J} (h : Has f I) (k : Has g J) : Has (fun x => f x + g x) (I + J) :=
  ⟨h.1.add k.1, by rw [integral_add h.1 k.1, h.2, k.2]⟩
lemma Has.sub {f g I J} (h : Has f I) (k : Has g J) : Has (fun x => f x - g x) (I - J) :=
  ⟨h.1.sub k.1, by rw [integral_sub h.1 k.1, h.2, k.2]⟩
lemma Has.mul {f I} (c : ℝ) (h : Has f I) : Has (fun x => c * f x) (c * I) :=
  ⟨h.1.const_mul c, by rw [integral_const_mul, h.2]⟩
lemma Has.le {f g I J} (h : Has f I) (k : Has g J) (b : ∀ᵐ x, |f x| ≤ g x) : |I| ≤ J :=
  h.2 ▸ k.2 ▸ norm_integral_le_of_norm_le (G := ℝ) k.1 b

lemma ring_point {f g0 g1 v v0 v1 u l T e0 e1 c0 c1 : ℝ} (hT : |3 + 6 * f| ≤ T) (h0 : |f - g0| ≤ e0) (h1 : |f - g1| ≤ e1)
    (c : 0 ≤ c0) (k0 : |v - v0| ≤ c0 * l) (k1 : |v - v1| ≤ c1 * l) :
    |(3 + 6 * f) * (v * v) - (3 * (2 * (u * v0) - u * u) + 6 * (g0 * (u * u) + 2 * (g1 * (u * v0) - g1 * (u * u))))| ≤
    2 * (T + 6) * (v1 * v1 - 2 * (u * v1) + u * u + c1 ^ 2 * l ^ 2) + (T + 6 * e1) * c0 * (l ^ 2 + u * u)
      + 6 * (e0 + e1 ^ 2) * (u * u) := by
  have T0 := (abs_nonneg _).trans hT
  --> T0 : 0 ≤ T
  have m : ∀ {a b x y : ℝ}, |a| ≤ x → |b| ≤ y → -(x * y) ≤ a * b ∧ a * b ≤ x * y := fun h k =>
    abs_le.1 (norm_mul_le_of_le (α := ℝ) h k)
  have s : ∀ {a x : ℝ}, |a| ≤ x → a ^ 2 ≤ x ^ 2 := fun h => sq_le_sq' (abs_le.1 h).1 (abs_le.1 h).2
  have d : (v - u) ^ 2 ≤ 2 * ((v1 - u) ^ 2 + (c1 * l) ^ 2) := by linarith [s k1, sq_nonneg (v - 2 * v1 + u)]
  have a1 := m hT ((abs_sq _).trans_le d)
  --> a1 : -(T * (2 * ((v1 - u) ^ 2 + (c1 * l) ^ 2))) ≤ (3 + 6 * f) * (v - u) ^ 2 ∧ (3 + 6 * f) * (v - u) ^ 2 ≤ T * (2 * ((v1 - u) ^ 2 + (c1 * l) ^ 2))
  have a2 := m h0 (abs_sq u).le
  --> a2 : -(e0 * u ^ 2) ≤ (f - g0) * u ^ 2 ∧ (f - g0) * u ^ 2 ≤ e0 * u ^ 2
  have b1 : |3 + 6 * g1| ≤ T + 6 * e1 := by rw [abs_le] at hT h1 ⊢; /-> hT : -T ≤ 3 + 6 * f ∧ 3 + 6 * f ≤ T;  h1 : -e1 ≤ f - g1 ∧ f - g1 ≤ e1  ⊢ -(T + 6 * e1) ≤ 3 + 6 * g1 ∧ 3 + 6 * g1 ≤ T + 6 * e1 -/ constructor <;> linarith
  have b2 : |2 * u * (v - v0)| ≤ c0 * (l ^ 2 + u ^ 2) := by
    rw [abs_mul, abs_mul, abs_two, ← sq_abs u]; grw [k0]; /-> ⊢ 2 * |u| * (c0 * l) ≤ c0 * (l ^ 2 + |u| ^ 2) -/ linarith [mul_nonneg c (sq_nonneg (l - |u|))]
  have a3 := m b1 b2
  --> a3 : -((T + 6 * e1) * (c0 * (l ^ 2 + u ^ 2))) ≤ (3 + 6 * g1) * (2 * u * (v - v0)) ∧ (3 + 6 * g1) * (2 * u * (v - v0)) ≤ (T + 6 * e1) * (c0 * (l ^ 2 + u ^ 2))
  have a4 := mul_le_mul_of_nonneg_right (s h1) (sq_nonneg u)
  --> a4 : (f - g1) ^ 2 * u ^ 2 ≤ e1 ^ 2 * u ^ 2
  rw [abs_le]; constructor
  --> ⊢ -(… + 6 * (e0 + e1 ^ 2) * (u * u)) ≤ (3 + 6 * f) * (v * v) - (3 * (2 * (u * v0) - u * u) + 6 * (g0 * (u * u) + 2 * (g1 * (u * v0) - g1 * (u * u))))
  · linarith [sq_nonneg ((f - g1) * u + (v - u))]
  --> ⊢ (3 + 6 * f) * (v * v) - (3 * (2 * (u * v0) - u * u) + 6 * (g0 * (u * u) + 2 * (g1 * (u * v0) - g1 * (u * u)))) ≤ 2 * (T + 6) * (v1 * v1 - 2 * (u * v1) + u * u + c1 ^ 2 * l ^ 2) + (T + 6 * e1) * c0 * (l ^ 2 + u * u) + 6 * (e0 + e1 ^ 2) * (u * u)
  · linarith [sq_nonneg ((f - g1) * u - (v - u))]

lemma rings_err (F : Facts) (I : Integrable fun x => (3 + 6 * ff ‖x‖) * (cv ff x * cv ff x)) :
    |(∫ x, (3 + 6 * ff ‖x‖) * (cv ff x * cv ff x)) - rings| ≤ erings := by
  have e0 := eps_nonneg F two_pos
  --> e0 : 0 ≤ eps 0
  have e1 := eps_nonneg F one_lt_two
  --> e1 : 0 ≤ eps 1
  have c0 : 0 ≤ econv 0 := by have := env_nonneg F two_pos; unfold econv; /-> this : 0 ≤ envelope 0  ⊢ 0 ≤ 160 * eps 0 * envelope 0 -/ positivity
  have s0 : 0 < top3 := by unfold top3 fsup; /-> ⊢ 0 < 3 + 6 * Real.exp (1 / temp) -/ positivity
  have v : ∀ {t}, Valid t → MemLp (cv (gr t)) 2 := fun h => by
    --> t✝ : ℕ;  h : Valid t✝  ⊢ MemLp (cv (gr t✝)) 2 volume
    refine (MemLp.re (vs_good h)).ae_eq (ae_of_all _ fun x => ?_)
    --> x : Space  ⊢ RCLike.re (vs t✝ ‖x‖) = cv (gr t✝) x
    simp only [← cv_eq h]; /-> ⊢ RCLike.re ↑(cv (gr t✝) x) = cv (gr t✝) x -/ rfl
  have u : MemLp (fun x : Space => gr 3 ‖x‖) 2 := MemLp.re (valid F 3).good
  have gb : ∀ s < 2, ∀ᵐ x : Space, |ff ‖x‖ - gr (7 * s) ‖x‖| ≤ eps s := fun s hs => (bounds F hs).mono fun x h =>
    h.1.trans (mul_le_of_le_one_right (eps_nonneg F hs) (lor_le x))
  have i1 : Integrable fun x => cv (gr 7) x * cv (gr 7) x := (v (valid F 7)).integrable_mul (v (valid F 7))
  have i2 : ∀ {t}, Valid t → Integrable fun x => gr 3 ‖x‖ * cv (gr t) x := fun h => u.integrable_mul (v h)
  have i3 : Integrable fun x : Space => gr 3 ‖x‖ * gr 3 ‖x‖ := u.integrable_mul u
  have gi : ∀ s < 2, ∀ {f : Space → ℝ}, Integrable f → Has (fun x => gr (7 * s) ‖x‖ * f x) (∫ x, gr (7 * s) ‖x‖ * f x) :=
    fun s hs f h => has (h.bdd_mul (c := fsup + eps s) (Measurable.aestronglyMeasurable (by fun_prop))
      ((gb s hs).mono fun x h => by simpa using norm_sub_le_of_le (E := ℝ) (ff_le F.2.2.2.1.1 ‖x‖) h))
  have uu : Has (fun x : Space => gr 3 ‖x‖ * gr 3 ‖x‖) (nrm 3 ^ 2) := ⟨i3, by
    --> ⊢ ∫ (x : Space), (fun x => gr 3 ‖x‖ * gr 3 ‖x‖) x = nrm 3 ^ 2
    rw [← (valid F 3).n2, N2, Real.sq_sqrt (by positivity)]
    --> ⊢ ∫ (x : Space), (fun x => gr 3 ‖x‖ * gr 3 ‖x‖) x = ∫ (x : Space), ‖gs 3 ‖x‖‖ ^ 2
    simp [← (valid F 3).real, sq]⟩
  have L := (has I).sub (((((has (i2 (valid F 0))).mul 2).sub uu).mul 3).add
    (((gi 0 two_pos i3).add (((gi 1 one_lt_two (i2 (valid F 0))).sub (gi 1 one_lt_two i3)).mul 2)).mul 6))
  have l := has lor_int.1
  --> l : Has (fun x => lor x ^ 2) (∫ (x : Space), lor x ^ 2)
  have R := ((((((has i1).sub ((has (i2 (valid F 7))).mul 2)).add uu).add (l.mul (econv 1 ^ 2))).mul (2 * (top3 + 6))).add
    ((l.add uu).mul ((top3 + 6 * eps 1) * econv 0))).add (uu.mul (6 * (eps 0 + eps 1 ^ 2)))
  have B := L.le R (by
    filter_upwards [gb 0 two_pos, gb 1 one_lt_two] with x a b
    --> x : Space;  a : |ff ‖x‖ - gr (7 * 0) ‖x‖| ≤ eps 0;  b : |ff ‖x‖ - gr (7 * 1) ‖x‖| ≤ eps 1  ⊢ (long)
    exact ring_point (norm_add_le_of_le (E := ℝ) (by simp) (norm_mul_le_of_le (by simp) (ff_le F.2.2.2.1.1 ‖x‖))) a b c0
      (cv_close F two_pos x) (cv_close F one_lt_two x))
  rw [Nat.mul_zero, Nat.mul_one, fuu_eq F (valid F 0), fuu_eq F (valid F 7)] at B
  have E1 := abs_le.1 (ww_err F)
  --> E1 : -eww ≤ (∫ (x : Space), cv (gr 7) x * cv (gr 7) x) - ww ∧ (∫ (x : Space), cv (gr 7) x * cv (gr 7) x) - ww ≤ eww
  have E2 := abs_le.1 (uv_err F (valid F 7))
  --> E2 : -euv ≤ (∫ (x : Space), gr 3 ‖x‖ * cv (gr 7) x) - overlap 7 ∧ (∫ (x : Space), gr 3 ‖x‖ * cv (gr 7) x) - overlap 7 ≤ euv
  have E3 := abs_le.1 (uv_err F (valid F 0))
  --> E3 : -euv ≤ (∫ (x : Space), gr 3 ‖x‖ * cv (gr 0) x) - overlap 0 ∧ (∫ (x : Space), gr 3 ‖x‖ * cv (gr 0) x) - overlap 0 ≤ euv
  have E4 := abs_le.1 (fuv_err F)
  --> E4 : -efuv ≤ (∫ (x : Space), gr 7 ‖x‖ * (gr 3 ‖x‖ * cv (gr 0) x)) - fuv ∧ (∫ (x : Space), gr 7 ‖x‖ * (gr 3 ‖x‖ * cv (gr 0) x)) - fuv ≤ efuv
  have V : (∫ x, cv (gr 7) x * cv (gr 7) x) - 2 * ∫ x, gr 3 ‖x‖ * cv (gr 7) x ≤ ww + eww - 2 * (overlap 7 - euv) := by linarith
  grw [V, lor_int.2] at B
  --> B : |(∫ (x : Space), (3 + 6 * ff ‖x‖) * (cv ff x * cv ff x)) - (3 * ((2 * ∫ (x : Space), gr 3 ‖x‖ * cv (gr 0) x) - nrm 3 ^ 2) + 6 * (weighted 0 + 2 * ((∫ (x : Space), gr 7 ‖x‖ * (gr 3 ‖x‖ * cv (gr 0) x)) - weighted 7)))| ≤ 2 * (top3 + 6) * (ww + eww - 2 * (overlap 7 - euv) + nrm 3 ^ 2 + econv 1 ^ 2 * 20) + (top3 + 6 * eps 1) * econv 0 * (20 + nrm 3 ^ 2) + 6 * (eps 0 + eps 1 ^ 2) * nrm 3 ^ 2
  rw [rings, erings, uv]
  --> ⊢ |… - (3 * (2 * overlap 0 - nrm 3 ^ 2) + 6 * (weighted 0 + 2 * (fuv - weighted 7)))| ≤ 6 * euv + 12 * efuv + 2 * (top3 + 6) * (ww + eww - 2 * (overlap 7 - euv) + nrm 3 ^ 2 + 20 * econv 1 ^ 2) + (top3 + 6 * eps 1) * econv 0 * (20 + nrm 3 ^ 2) + 6 * (eps 0 + eps 1 ^ 2) * nrm 3 ^ 2
  rw [abs_le] at B ⊢; constructor <;> linarith

end V
end

/-! The two-sided bound. -/
noncomputable section
namespace V
open Numerics Finset

def fc (r : ℝ) : ℂ := ff r

lemma fc_close (F : Facts) : Bd (fun r => fc r - gs 0 r) (5 * eps 0) := by
  have e0 := eps_nonneg F two_pos
  --> e0 : 0 ≤ eps 0
  simp only [fc, ← (valid F 0).real, ← Complex.ofReal_sub]
  --> ⊢ Bd (fun r => ↑(ff r - gr 0 r)) (5 * eps 0)
  have b : ∀ᵐ x : Space, ‖‖((ff ‖x‖ - gr 0 ‖x‖ : ℝ) : ℂ)‖ ^ 2‖ ≤ eps 0 ^ 2 * lor x ^ 2 := (bounds F two_pos).mono fun x h => by
    --> x : Space
    --> h : |ff ‖x‖ - gr (7 * 0) ‖x‖| ≤ eps 0 * lor x ∧ |ff ‖x‖| ≤ envelope 0 * lor x ^ 2 ∧ |gr (7 * 0) ‖x‖| ≤ envelope 0 * lor x ^ 2
    --> ⊢ ‖‖↑(ff ‖x‖ - gr 0 ‖x‖)‖ ^ 2‖ ≤ eps 0 ^ 2 * lor x ^ 2
    rw [norm_pow, norm_norm, Complex.norm_real, ← mul_pow]; gcongr; /-> ⊢ ‖ff ‖x‖ - gr 0 ‖x‖‖ ≤ eps 0 * lor x -/ exact h.1
  have i := lor_int.1.const_mul (eps 0 ^ 2)
  --> i : Integrable (fun x => eps 0 ^ 2 * lor x ^ 2) volume
  refine ⟨(memLp_two_iff_integrable_sq_norm (Measurable.aestronglyMeasurable (by fun_prop))).2
    (i.mono' (Measurable.aestronglyMeasurable (by fun_prop)) b), Real.sqrt_le_iff.2 ⟨by positivity, ?_⟩⟩
  --> ⊢ ∫ (x : Space), ‖(fun r => ↑(ff r - gr 0 r)) ‖x‖‖ ^ 2 ≤ (5 * eps 0) ^ 2
  refine (Real.le_norm_self _).trans ((norm_integral_le_of_norm_le i b).trans ?_)
  --> ⊢ ∫ (x : Space), eps 0 ^ 2 * lor x ^ 2 ≤ (5 * eps 0) ^ 2
  rw [integral_const_mul]; /-> ⊢ eps 0 ^ 2 * ∫ (a : Space), lor a ^ 2 ≤ (5 * eps 0) ^ 2 -/ nlinarith [lor_int.2, sq_nonneg (eps 0)]

lemma telescope {p q a b c d : Conf → ℂ} (hq : Integrable q) (ha : Integrable a) (hb : Integrable b) (hc : Integrable c)
    (hd : Integrable d) (h : ∀ x, p x = q x + a x + b x + c x + d x) :
    (∫ x, p x).re = (∫ x, q x).re + (∫ x, a x).re + (∫ x, b x).re + (∫ x, c x).re + (∫ x, d x).re := by
  simp only [h]
  --> ⊢ (∫ (x : Conf), q x + a x + b x + c x + d x).re = …
  rw [integral_add (((hq.fun_add ha).fun_add hb).fun_add hc) hd, integral_add ((hq.fun_add ha).fun_add hb) hc,
    integral_add (hq.fun_add ha) hb, integral_add hq ha]
  --> ⊢ (((((∫ (a : Conf), q a) + ∫ (a_1 : Conf), a a_1) + ∫ (a : Conf), b a) + ∫ (a : Conf), c a) + ∫ (a : Conf), d a).re = …
  rfl

lemma full_err (F : Facts) : Good fc ∧ |(K fc fc fc fc fc fc).re - full| ≤ efull := by
  have e0 := eps_nonneg F two_pos
  --> e0 : 0 ≤ eps 0
  obtain ⟨t1, t2, -⟩ := F.2.2.2.2.2.2.1
  --> t1 : 0 < tolerance 1;  t2 : 0 < tolerance 2
  have c0 : nrm 0 + 5 * eps 0 ≤ cap := le_max_left _ _
  have c5 : nrm 5 ≤ cap := le_max_of_le_right (le_max_right _ _)
  have b0 : Bd (gs 0) cap := (valid F 0).bd.mono (by linarith)
  have b2 : Bd (gs 2) cap := (valid F 2).bd.mono (le_max_of_le_right (le_max_of_le_left (le_max_left _ _)))
  have b8 : Bd (gs 8) cap := (valid F 8).bd.mono (le_max_of_le_right (le_max_of_le_left (le_max_right _ _)))
  have bh : Bd (gs 13) cap1 := (valid F 13).bd.mono (le_max_right _ _)
  have b6 : Bd (gs 6) cap2 := (valid F 6).bd.mono (le_max_left _ _)
  have b5 := (valid F 5).bd
  --> b5 : Bd (gs 5) (nrm 5)
  have bf : Bd fc cap := by simpa using ((valid F 0).bd.add (fc_close F)).mono c0
  have e4 : gs 4 = fun r => 3 * gs 0 r - 2 * gs 1 r := by
    simpa [wa, wb, other, dest, Numerics.first, sub_eq_add_neg] using comb F 0 (by omega)
  have es : ∀ j < 7, gs (dest (j + 1)) = fun r => gs (Numerics.first (j + 1)) r - gs (other (j + 1)) r := fun j hj => by
    --> j : ℕ;  hj : j < 7  ⊢ gs (dest (j + 1)) = fun r => gs (first (j + 1)) r - gs (other (j + 1)) r
    simpa [wa, wb, sub_eq_add_neg] using comb F (j + 1) (by omega)
  have e5 : gs 5 = fun r => gs 0 r - gs 1 r := es 0 (by omega)
  have e6 : gs 6 = fun r => gs 0 r - gs 2 r := es 1 (by omega)
  have e10 : gs 10 = fun r => gs 0 r - gs 8 r := es 2 (by omega)
  have e11 : gs 11 = fun r => gs 2 r - gs 8 r := es 3 (by omega)
  have e12 : gs 12 = fun r => gs 6 r - gs 9 r := es 4 (by omega)
  have e13 : gs 13 = fun r => gs 7 r - gs 1 r := es 5 (by omega)
  have e14 : gs 14 = fun r => gs 0 r - gs 7 r := es 6 (by omega)
  replace e14 : gs 14 = fun r => gs 5 r - gs 13 r := by rw [e14, e5, e13]; ext; /-> x✝ : ℝ  ⊢ gs 0 x✝ - gs 7 x✝ = (fun r => gs 0 r - gs 1 r) x✝ - (fun r => gs 7 r - gs 1 r) x✝ -/ ring
  have k0 : Close fc (gs 0) cap (5 * eps 0) := ⟨bf, b0, fc_close F⟩
  have kh : Close (gs 5) (gs 13) cap1 (nrm 14) := ⟨b5.mono (le_max_left _ _), bh, e14 ▸ (valid F 14).bd⟩
  have kf : Close (gs 0) (gs 8) cap (nrm 10) := ⟨b0, b8, e10 ▸ (valid F 10).bd⟩
  have kg : Close (gs 2) (gs 8) cap (nrm 11) := ⟨b2, b8, e11 ▸ (valid F 11).bd⟩
  have kd : Close (gs 6) (gs 9) cap2 (nrm 12) := ⟨b6, (valid F 9).bd.mono (le_max_right _ _), e12 ▸ (valid F 12).bd⟩
  have T := K_third b0 b5 c5
  --> T : |(K (gs 0) (gs 0) (gs 0) (gs 0) (gs 0) (gs 0)).re - ((K (fun r => gs 0 r + 2 * gs 5 r) (fun r => gs 0 r + -1 * gs 5 r) (fun r => gs 0 r + -1 * gs 5 r) (fun r => gs 0 r + -1 * gs 5 r) (fun r => gs 0 r + -1 * gs 5 r) fun r => gs 0 r + 2 * gs 5 r).re + 12 * (K (gs 5) (gs 5) (gs 0) (gs 0) (gs 0) (gs 0)).re - 6 * (K (gs 5) (gs 0) (gs 0) (gs 0) (gs 0) (gs 5)).re)| ≤ 109 * (nrm 5 ^ 3 * cap ^ 3)
  rw [show (fun r => gs 0 r + 2 * gs 5 r) = gs 4 by rw [e4, e5]; ext; /-> x✝ : ℝ  ⊢ gs 0 x✝ + 2 * (fun r => gs 0 r - gs 1 r) x✝ = 3 * gs 0 x✝ - 2 * gs 1 x✝ -/ ring,
    show (fun r => gs 0 r + -1 * gs 5 r) = gs 1 by rw [e5]; ext; ring] at T
  --> T : |… - ((K (gs 4) (gs 1) (gs 1) (gs 1) (gs 1) (gs 4)).re + … - …)| ≤ 109 * (nrm 5 ^ 3 * cap ^ 3)
  have I : ∀ {a b c d e f A B C D E F}, Bd a A → Bd b B → Bd c C → Bd d D → Bd e E → Bd f F → Integrable (KI a b c d e f) :=
    fun a b c d e f => (KI_holder a.1 b.1 c.1 d.1 e.1 f.1).1
  have T1 := telescope (p := KI (gs 13) (gs 13) (gs 0) (gs 0) (gs 0) (gs 0)) (I bh bh b2 b2 b2 b2) (I bh bh b6 b2 b2 b2)
    (I bh bh b0 b6 b2 b2) (I bh bh b0 b0 b6 b2) (I bh bh b0 b0 b0 b6) fun x => by simp only [KI, e6]; /-> x : Conf  ⊢ (long) -/ ring
  --> T1 : (∫ (x : Conf), KI (gs 13) (gs 13) (gs 0) (gs 0) (gs 0) (gs 0) x).re = (∫ (x : Conf), KI (gs 13) (gs 13) (gs 2) (gs 2) (gs 2) (gs 2) x).re + (∫ (x : Conf), KI (gs 13) (gs 13) (gs 6) (gs 2) (gs 2) (gs 2) x).re + (∫ (x : Conf), KI (gs 13) (gs 13) (gs 0) (gs 6) (gs 2) (gs 2) x).re + (∫ (x : Conf), KI (gs 13) (gs 13) (gs 0) (gs 0) (gs 6) (gs 2) x).re + (∫ (x : Conf), KI (gs 13) (gs 13) (gs 0) (gs 0) (gs 0) (gs 6) x).re
  have T2 := telescope (p := KI (gs 13) (gs 0) (gs 0) (gs 0) (gs 0) (gs 13)) (I bh b2 b2 b2 b2 bh) (I bh b6 b2 b2 b2 bh)
    (I bh b0 b6 b2 b2 bh) (I bh b0 b0 b6 b2 bh) (I bh b0 b0 b0 b6 bh) fun x => by simp only [KI, e6]; ring
  --> T2 : (∫ (x : Conf), KI (gs 13) (gs 0) (gs 0) (gs 0) (gs 0) (gs 13) x).re = (∫ (x : Conf), KI (gs 13) (gs 2) (gs 2) (gs 2) (gs 2) (gs 13) x).re + (∫ (x : Conf), KI (gs 13) (gs 6) (gs 2) (gs 2) (gs 2) (gs 13) x).re + (∫ (x : Conf), KI (gs 13) (gs 0) (gs 6) (gs 2) (gs 2) (gs 13) x).re + (∫ (x : Conf), KI (gs 13) (gs 0) (gs 0) (gs 6) (gs 2) (gs 13) x).re + (∫ (x : Conf), KI (gs 13) (gs 0) (gs 0) (gs 0) (gs 6) (gs 13) x).re
  simp only [← K.eq_1] at T1 T2
  --> T1 : (K (gs 13) (gs 13) (gs 0) (gs 0) (gs 0) (gs 0)).re = (K (gs 13) (gs 13) (gs 2) (gs 2) (gs 2) (gs 2)).re + (K (gs 13) (gs 13) (gs 6) (gs 2) (gs 2) (gs 2)).re + (K (gs 13) (gs 13) (gs 0) (gs 6) (gs 2) (gs 2)).re + (K (gs 13) (gs 13) (gs 0) (gs 0) (gs 6) (gs 2)).re + (K (gs 13) (gs 13) (gs 0) (gs 0) (gs 0) (gs 6)).re
  --> T2 : (K (gs 13) (gs 0) (gs 0) (gs 0) (gs 0) (gs 13)).re = (K (gs 13) (gs 2) (gs 2) (gs 2) (gs 2) (gs 13)).re + (K (gs 13) (gs 6) (gs 2) (gs 2) (gs 2) (gs 13)).re + (K (gs 13) (gs 0) (gs 6) (gs 2) (gs 2) (gs 13)).re + (K (gs 13) (gs 0) (gs 0) (gs 6) (gs 2) (gs 13)).re + (K (gs 13) (gs 0) (gs 0) (gs 0) (gs 6) (gs 13)).re
  have Z := K_close k0 k0 k0 k0 k0 k0
  --> Z : |(K fc fc fc fc fc fc).re - (K (gs 0) (gs 0) (gs 0) (gs 0) (gs 0) (gs 0)).re| ≤ 5 * eps 0 * cap * cap * cap * cap * cap + cap * (5 * eps 0) * cap * cap * cap * cap + cap * cap * (5 * eps 0) * cap * cap * cap + cap * cap * cap * (5 * eps 0) * cap * cap + cap * cap * cap * cap * (5 * eps 0) * cap + cap * cap * cap * cap * cap * (5 * eps 0)
  have A0 := K_close kh kh b0.close b0.close b0.close b0.close
  --> A0 : |(K (gs 5) (gs 5) (gs 0) (gs 0) (gs 0) (gs 0)).re - (K (gs 13) (gs 13) (gs 0) (gs 0) (gs 0) (gs 0)).re| ≤ nrm 14 * cap1 * cap * cap * cap * cap + cap1 * nrm 14 * cap * cap * cap * cap + cap1 * cap1 * 0 * cap * cap * cap + cap1 * cap1 * cap * 0 * cap * cap + cap1 * cap1 * cap * cap * 0 * cap + cap1 * cap1 * cap * cap * cap * 0
  have A1 := K_close bh.close bh.close kd kg kg kg
  --> A1 : |(K (gs 13) (gs 13) (gs 6) (gs 2) (gs 2) (gs 2)).re - (K (gs 13) (gs 13) (gs 9) (gs 8) (gs 8) (gs 8)).re| ≤ 0 * cap1 * cap2 * cap * cap * cap + cap1 * 0 * cap2 * cap * cap * cap + cap1 * cap1 * nrm 12 * cap * cap * cap + cap1 * cap1 * cap2 * nrm 11 * cap * cap + cap1 * cap1 * cap2 * cap * nrm 11 * cap + cap1 * cap1 * cap2 * cap * cap * nrm 11
  have A2 := K_close bh.close bh.close kf kd kg kg
  --> A2 : |(K (gs 13) (gs 13) (gs 0) (gs 6) (gs 2) (gs 2)).re - (K (gs 13) (gs 13) (gs 8) (gs 9) (gs 8) (gs 8)).re| ≤ 0 * cap1 * cap * cap2 * cap * cap + cap1 * 0 * cap * cap2 * cap * cap + cap1 * cap1 * nrm 10 * cap2 * cap * cap + cap1 * cap1 * cap * nrm 12 * cap * cap + cap1 * cap1 * cap * cap2 * nrm 11 * cap + cap1 * cap1 * cap * cap2 * cap * nrm 11
  have A3 := K_close bh.close bh.close kf kf kd kg
  --> A3 : |(K (gs 13) (gs 13) (gs 0) (gs 0) (gs 6) (gs 2)).re - (K (gs 13) (gs 13) (gs 8) (gs 8) (gs 9) (gs 8)).re| ≤ 0 * cap1 * cap * cap * cap2 * cap + cap1 * 0 * cap * cap * cap2 * cap + cap1 * cap1 * nrm 10 * cap * cap2 * cap + cap1 * cap1 * cap * nrm 10 * cap2 * cap + cap1 * cap1 * cap * cap * nrm 12 * cap + cap1 * cap1 * cap * cap * cap2 * nrm 11
  have A4 := K_close bh.close bh.close kf kf kf kd
  --> A4 : |(K (gs 13) (gs 13) (gs 0) (gs 0) (gs 0) (gs 6)).re - (K (gs 13) (gs 13) (gs 8) (gs 8) (gs 8) (gs 9)).re| ≤ 0 * cap1 * cap * cap * cap * cap2 + cap1 * 0 * cap * cap * cap * cap2 + cap1 * cap1 * nrm 10 * cap * cap * cap2 + cap1 * cap1 * cap * nrm 10 * cap * cap2 + cap1 * cap1 * cap * cap * nrm 10 * cap2 + cap1 * cap1 * cap * cap * cap * nrm 12
  have O0 := K_close kh b0.close b0.close b0.close b0.close kh
  --> O0 : |(K (gs 5) (gs 0) (gs 0) (gs 0) (gs 0) (gs 5)).re - (K (gs 13) (gs 0) (gs 0) (gs 0) (gs 0) (gs 13)).re| ≤ nrm 14 * cap * cap * cap * cap * cap1 + cap1 * 0 * cap * cap * cap * cap1 + cap1 * cap * 0 * cap * cap * cap1 + cap1 * cap * cap * 0 * cap * cap1 + cap1 * cap * cap * cap * 0 * cap1 + cap1 * cap * cap * cap * cap * nrm 14
  have O1 := K_close bh.close kd kg kg kg bh.close
  --> O1 : |(K (gs 13) (gs 6) (gs 2) (gs 2) (gs 2) (gs 13)).re - (K (gs 13) (gs 9) (gs 8) (gs 8) (gs 8) (gs 13)).re| ≤ 0 * cap2 * cap * cap * cap * cap1 + cap1 * nrm 12 * cap * cap * cap * cap1 + cap1 * cap2 * nrm 11 * cap * cap * cap1 + cap1 * cap2 * cap * nrm 11 * cap * cap1 + cap1 * cap2 * cap * cap * nrm 11 * cap1 + cap1 * cap2 * cap * cap * cap * 0
  have O2 := K_close bh.close kf kd kg kg bh.close
  --> O2 : |(K (gs 13) (gs 0) (gs 6) (gs 2) (gs 2) (gs 13)).re - (K (gs 13) (gs 8) (gs 9) (gs 8) (gs 8) (gs 13)).re| ≤ 0 * cap * cap2 * cap * cap * cap1 + cap1 * nrm 10 * cap2 * cap * cap * cap1 + cap1 * cap * nrm 12 * cap * cap * cap1 + cap1 * cap * cap2 * nrm 11 * cap * cap1 + cap1 * cap * cap2 * cap * nrm 11 * cap1 + cap1 * cap * cap2 * cap * cap * 0
  have O3 := K_close bh.close kf kf kd kg bh.close
  --> O3 : |(K (gs 13) (gs 0) (gs 0) (gs 6) (gs 2) (gs 13)).re - (K (gs 13) (gs 8) (gs 8) (gs 9) (gs 8) (gs 13)).re| ≤ 0 * cap * cap * cap2 * cap * cap1 + cap1 * nrm 10 * cap * cap2 * cap * cap1 + cap1 * cap * nrm 10 * cap2 * cap * cap1 + cap1 * cap * cap * nrm 12 * cap * cap1 + cap1 * cap * cap * cap2 * nrm 11 * cap1 + cap1 * cap * cap * cap2 * cap * 0
  have O4 := K_close bh.close kf kf kf kd bh.close
  --> O4 : |(K (gs 13) (gs 0) (gs 0) (gs 0) (gs 6) (gs 13)).re - (K (gs 13) (gs 8) (gs 8) (gs 8) (gs 9) (gs 13)).re| ≤ 0 * cap * cap * cap * cap2 * cap1 + cap1 * nrm 10 * cap * cap * cap2 * cap1 + cap1 * cap * nrm 10 * cap * cap2 * cap1 + cap1 * cap * cap * nrm 10 * cap2 * cap1 + cap1 * cap * cap * cap * nrm 12 * cap1 + cap1 * cap * cap * cap * cap2 * 0
  rw [K12 _ _ _ _ _ (gs 9)] at A4
  --> A4 : |… - (K (gs 13) (gs 13) (gs 8) (gs 8) (gs 9) (gs 8)).re| ≤ …
  rw [K23 _ _ _ _ (gs 9)] at O4
  --> O4 : |… - (K (gs 13) (gs 8) (gs 8) (gs 9) (gs 8) (gs 13)).re| ≤ …
  rw [K01 _ _ _ (gs 9)] at O3 O4
  --> O3 : |… - (K (gs 13) (gs 9) (gs 8) (gs 8) (gs 8) (gs 13)).re| ≤ …
  --> O4 : |… - (K (gs 13) (gs 9) (gs 8) (gs 8) (gs 8) (gs 13)).re| ≤ …
  rw [K23 _ _ (gs 9)] at O2
  --> O2 : |… - (K (gs 13) (gs 9) (gs 8) (gs 8) (gs 8) (gs 13)).re| ≤ …
  have v8 := valid F 8
  --> v8 : Valid 8
  have v9 := valid F 9
  --> v9 : Valid 9
  have vh := valid F 13
  --> vh : Valid 13
  have S1 := sopp_err F (valid F 4) (valid F 1) t1.le
  --> S1 : |(K (gs 4) (gs 1) (gs 1) (gs 1) (gs 1) (gs 4)).re - pi32 ^ 3 * sopp 4 1 (tolerance 1)| ≤ pi32 ^ 3 * (↑(size 1) ^ 4 * tolerance 1)
  have S2 := sopp_err F vh (valid F 2) t2.le
  --> S2 : |(K (gs 13) (gs 2) (gs 2) (gs 2) (gs 2) (gs 13)).re - pi32 ^ 3 * sopp 13 2 (tolerance 2)| ≤ pi32 ^ 3 * (↑(size 2) ^ 4 * tolerance 2)
  have S3 := sadj_err F vh (valid F 2) t2.le
  --> S3 : |(K (gs 13) (gs 13) (gs 2) (gs 2) (gs 2) (gs 2)).re - pi32 ^ 3 * sadj 13 2 (tolerance 2)| ≤ pi32 ^ 3 * (↑(size 2) ^ 4 * tolerance 2)
  have S4 := smix_err F 0 vh v9 v8 v8 v8 t2.le
  --> S4 : |(KS 0 (gs 13) (gs 13) (gs 9) (gs 8) (gs 8) (gs 8)).re - pi32 ^ 3 * smix 0 13 9 8 8 8 (tolerance 2)| ≤ pi32 ^ 3 * (↑(size 9) * (↑(size 8) * (↑(size 8) * ↑(size 8))) * tolerance 2)
  have S5 := smix_err F 1 vh v9 v8 v8 v8 t2.le
  --> S5 : |(KS 1 (gs 13) (gs 13) (gs 9) (gs 8) (gs 8) (gs 8)).re - pi32 ^ 3 * smix 1 13 9 8 8 8 (tolerance 2)| ≤ pi32 ^ 3 * (↑(size 9) * (↑(size 8) * (↑(size 8) * ↑(size 8))) * tolerance 2)
  have S6 := smix_err F 1 vh v8 v9 v8 v8 t2.le
  --> S6 : |(KS 1 (gs 13) (gs 13) (gs 8) (gs 9) (gs 8) (gs 8)).re - pi32 ^ 3 * smix 1 13 8 9 8 8 (tolerance 2)| ≤ pi32 ^ 3 * (↑(size 8) * (↑(size 9) * (↑(size 8) * ↑(size 8))) * tolerance 2)
  have S7 := smix_err F 1 vh v8 v8 v9 v8 t2.le
  --> S7 : |(KS 1 (gs 13) (gs 13) (gs 8) (gs 8) (gs 9) (gs 8)).re - pi32 ^ 3 * smix 1 13 8 8 9 8 (tolerance 2)| ≤ pi32 ^ 3 * (↑(size 8) * (↑(size 8) * (↑(size 9) * ↑(size 8))) * tolerance 2)
  simp only [KS, if_true, one_ne_zero, if_false] at S4 S5 S6 S7
  --> S4 : |(K (gs 13) (gs 9) (gs 8) (gs 8) (gs 8) (gs 13)).re - …| ≤ …
  --> S5 : |(K (gs 13) (gs 13) (gs 9) (gs 8) (gs 8) (gs 8)).re - …| ≤ …
  --> S6 : |(K (gs 13) (gs 13) (gs 8) (gs 9) (gs 8) (gs 8)).re - …| ≤ …
  --> S7 : |(K (gs 13) (gs 13) (gs 8) (gs 8) (gs 9) (gs 8)).re - …| ≤ …
  refine ⟨bf.1, ?_⟩
  --> ⊢ |(K fc fc fc fc fc fc).re - full| ≤ efull
  rw [full, efull, eseries, esecond, ethird, kmain, kadj, kmix, kopp]
  rw [abs_le] at T Z A0 A1 A2 A3 A4 O0 O1 O2 O3 O4 S1 S2 S3 S4 S5 S6 S7 ⊢
  --> T : -(109 * (nrm 5 ^ 3 * cap ^ 3)) ≤ … ∧ (K (gs 0) (gs 0) (gs 0) (gs 0) (gs 0) (gs 0)).re - ((K (gs 4) (gs 1) (gs 1) (gs 1) (gs 1) (gs 4)).re + 12 * (K (gs 5) (gs 5) (gs 0) (gs 0) (gs 0) (gs 0)).re - 6 * (K (gs 5) (gs 0) (gs 0) (gs 0) (gs 0) (gs 5)).re) ≤ 109 * (nrm 5 ^ 3 * cap ^ 3)
  --> S1 : -(pi32 ^ 3 * (↑(size 1) ^ 4 * tolerance 1)) ≤ … ∧ (K (gs 4) (gs 1) (gs 1) (gs 1) (gs 1) (gs 4)).re - pi32 ^ 3 * sopp 4 1 (tolerance 1) ≤ …
  --> S2 : -(pi32 ^ 3 * (↑(size 2) ^ 4 * tolerance 2)) ≤ … ∧ (K (gs 13) (gs 2) (gs 2) (gs 2) (gs 2) (gs 13)).re - pi32 ^ 3 * sopp 13 2 (tolerance 2) ≤ …
  --> S3 : -(pi32 ^ 3 * (↑(size 2) ^ 4 * tolerance 2)) ≤ … ∧ (K (gs 13) (gs 13) (gs 2) (gs 2) (gs 2) (gs 2)).re - pi32 ^ 3 * sadj 13 2 (tolerance 2) ≤ …
  --> S4 : -(pi32 ^ 3 * …) ≤ (K (gs 13) (gs 9) (gs 8) (gs 8) (gs 8) (gs 13)).re - pi32 ^ 3 * smix 0 13 9 8 8 8 (tolerance 2) ∧ (K (gs 13) (gs 9) (gs 8) (gs 8) (gs 8) (gs 13)).re - pi32 ^ 3 * smix 0 13 9 8 8 8 (tolerance 2) ≤ pi32 ^ 3 * (↑(size 9) * (↑(size 8) * (↑(size 8) * ↑(size 8))) * tolerance 2)
  --> S5 : -(pi32 ^ 3 * …) ≤ (K (gs 13) (gs 13) (gs 9) (gs 8) (gs 8) (gs 8)).re - pi32 ^ 3 * smix 1 13 9 8 8 8 (tolerance 2) ∧ (K (gs 13) (gs 13) (gs 9) (gs 8) (gs 8) (gs 8)).re - pi32 ^ 3 * smix 1 13 9 8 8 8 (tolerance 2) ≤ pi32 ^ 3 * (↑(size 9) * (↑(size 8) * (↑(size 8) * ↑(size 8))) * tolerance 2)
  --> S6 : -(pi32 ^ 3 * …) ≤ (K (gs 13) (gs 13) (gs 8) (gs 9) (gs 8) (gs 8)).re - pi32 ^ 3 * smix 1 13 8 9 8 8 (tolerance 2) ∧ (K (gs 13) (gs 13) (gs 8) (gs 9) (gs 8) (gs 8)).re - pi32 ^ 3 * smix 1 13 8 9 8 8 (tolerance 2) ≤ pi32 ^ 3 * (↑(size 8) * (↑(size 9) * (↑(size 8) * ↑(size 8))) * tolerance 2)
  --> S7 : -(pi32 ^ 3 * …) ≤ (K (gs 13) (gs 13) (gs 8) (gs 8) (gs 9) (gs 8)).re - pi32 ^ 3 * smix 1 13 8 8 9 8 (tolerance 2) ∧ (K (gs 13) (gs 13) (gs 8) (gs 8) (gs 9) (gs 8)).re - pi32 ^ 3 * smix 1 13 8 8 9 8 (tolerance 2) ≤ pi32 ^ 3 * (↑(size 8) * (↑(size 8) * (↑(size 9) * ↑(size 8))) * tolerance 2)
  --> ⊢ (long)
  constructor
  · linear_combination T.1 + Z.1 + S1.1 + 12 * (A0.1 + A1.1 + A2.1 + A3.1 + A4.1 + S3.1 + S5.1 + S6.1 + 2 * S7.1)
      + 6 * (O0.2 + O1.2 + O2.2 + O3.2 + O4.2 + S2.2 + 4 * S4.2) - 12 * T1 + 6 * T2
  · linear_combination T.2 + Z.2 + S1.2 + 12 * (A0.2 + A1.2 + A2.2 + A3.2 + A4.2 + S3.2 + S5.2 + S6.2 + 2 * S7.2)
      + 6 * (O0.1 + O1.1 + O2.1 + O3.1 + O4.1 + S2.1 + 4 * S4.1) + 12 * T1 - 6 * T2

lemma total_err (F : Facts) : |-(∫ x : Fin 3 → Space, graphs 0 (x 0) (x 1) (x 2)) / 8 - value| ≤ error := by
  have T : temperature = temp := by norm_num [temperature, temp]
  have P : power = pwr := rfl
  have my : ∀ x y, mayer x y = ff ‖x - y‖ := fun x y => by rw [mayer, pair, T, P]; /-> x y : Space  ⊢ Real.exp (-(4 * (1 / ‖x - y‖ ^ (2 * pwr) - 1 / ‖x - y‖ ^ pwr)) / temp) - 1 = ff ‖x - y‖ -/ rfl
  obtain ⟨g, E1⟩ := full_err F
  --> g : Good fc;  E1 : |(K fc fc fc fc fc fc).re - full| ≤ efull
  let R : Conf → ℝ := fun p => (3 + 6 * ff ‖p.1‖) * ((ff ‖p.2.1‖ * ff ‖p.1 - p.2.1‖) * (ff ‖p.2.2‖ * ff ‖p.1 - p.2.2‖))
  have b := ff_le F.2.2.2.1.1
  --> b : ∀ (r : ℝ), |ff r| ≤ fsup
  have IR : Integrable R := by
    have := (tree mpsub21 (ff_int F) (ff_int F) (ff_int F)).1
    --> this : Integrable (fun p => ff ‖(p.1, p.2.1 - p.1, p.2.2).1‖ * (ff ‖(p.1, p.2.1 - p.1, p.2.2).2.1‖ * ff ‖(p.1, p.2.1 - p.1, p.2.2).2.2‖)) volume
    replace := (mp12.integrable_comp_of_integrable this).mul_bdd (g := fun p : Conf => (3 + 6 * ff ‖p.1‖) * ff ‖p.1 - p.2.2‖)
      (Measurable.aestronglyMeasurable (by fun_prop))
      (ae_of_all _ fun p => norm_mul_le_of_le (norm_add_le_of_le le_rfl (norm_mul_le_of_le le_rfl (b _))) (b _))
    --> this : Integrable (fun x => (… ∘ fun p => (p.2.1, p.1, p.2.2)) x * ((3 + 6 * ff ‖x.1‖) * ff ‖x.1 - x.2.2‖)) volume
    refine this.congr (ae_of_all _ fun p => ?_)
    --> p : Conf
    --> ⊢ (fun x => ((fun p => ff ‖(p.1, p.2.1 - p.1, p.2.2).1‖ * (ff ‖(p.1, p.2.1 - p.1, p.2.2).2.1‖ * ff ‖(p.1, p.2.1 - p.1, p.2.2).2.2‖)) ∘ fun p => (p.2.1, p.1, p.2.2)) x * ((3 + 6 * ff ‖x.1‖) * ff ‖x.1 - x.2.2‖)) p = R p
    simp only [R, Function.comp]; /-> ⊢ ff ‖p.2.1‖ * (ff ‖p.1 - p.2.1‖ * ff ‖p.2.2‖) * ((3 + 6 * ff ‖p.1‖) * ff ‖p.1 - p.2.2‖) = (3 + 6 * ff ‖p.1‖) * (ff ‖p.2.1‖ * ff ‖p.1 - p.2.1‖ * (ff ‖p.2.2‖ * ff ‖p.1 - p.2.2‖)) -/ ring
  have e1 : ∀ x, ∫ q : Space × Space, R (x, q) = (3 + 6 * ff ‖x‖) * (cv ff x * cv ff x) := fun x => by
    --> x : Space  ⊢ ∫ (q : Space × Space), R (x, q) = (3 + 6 * ff ‖x‖) * (cv ff x * cv ff x)
    rw [cv, ← integral_prod_mul, ← integral_const_mul]; /-> ⊢ ∫ (q : Space × Space), R (x, q) = ∫ (a : Space × Space), (3 + 6 * ff ‖x‖) * (ff ‖a.1‖ * ff ‖x - a.1‖ * (ff ‖a.2‖ * ff ‖x - a.2‖)) ∂volume.prod volume -/ rfl
  have E2 := rings_err F (by simpa only [e1] using Integrable.integral_prod_left IR)
  --> E2 : |(∫ (x : Space), (3 + 6 * ff ‖x‖) * (cv ff x * cv ff x)) - rings| ≤ erings
  have IK := (KI_holder g g g g g g).1
  --> IK : Integrable (KI fc fc fc fc fc fc) volume
  have m : MeasurePreserving (fun x : Fin 3 → Space => ((x 1, x 0, x 2) : Conf)) :=
    ((MeasurePreserving.id volume).prod (volume_preserving_finTwoArrow Space)).comp
      (volume_preserving_piFinSuccAbove (fun _ : Fin 3 => Space) 1)
  have e2 : ∫ x : Fin 3 → Space, graphs 0 (x 0) (x 1) (x 2) = ∫ p, R p + RCLike.re (KI fc fc fc fc fc fc p) := by
    rw [← m.integral_comp (m.measurable.measurableEmbedding fun x y h => by
      --> x y : Fin 3 → Space;  h : (fun x => (x 1, x 0, x 2)) x = (fun x => (x 1, x 0, x 2)) y  ⊢ x = y
      simp only [Prod.mk.injEq] at h; ext1 i; /-> h : x 1 = y 1 ∧ x 0 = y 0 ∧ x 2 = y 2;  i : Fin 3  ⊢ x i = y i -/ fin_cases i <;> simp [h])]
    --> ⊢ … = ∫ (x : Fin 3 → Space), R (x 1, x 0, x 2) + RCLike.re (KI fc fc fc fc fc fc (x 1, x 0, x 2)) ∂volume
    congr 1; ext x
    --> x : Fin 3 → Space
    --> ⊢ graphs 0 (x 0) (x 1) (x 2) = R (x 1, x 0, x 2) + RCLike.re (KI fc fc fc fc fc fc (x 1, x 0, x 2))
    simp only [graphs, my, R, KI, fc, ← Complex.ofReal_mul, RCLike.re_to_complex, Complex.ofReal_re, zero_sub, sub_zero,
      norm_neg, norm_sub_rev (x 0) (x 1)]
    --> ⊢ ff ‖x 0‖ * ff ‖x 1 - x 0‖ * ff ‖x 1 - x 2‖ * ff ‖x 2‖ * (3 + 6 * ff ‖x 1‖ + ff ‖x 1‖ * ff ‖x 0 - x 2‖) = (3 + 6 * ff ‖x 1‖) * (ff ‖x 0‖ * ff ‖x 1 - x 0‖ * (ff ‖x 2‖ * ff ‖x 1 - x 2‖)) + ff ‖x 1‖ * ff ‖x 0‖ * ff ‖x 2‖ * ff ‖x 1 - x 0‖ * ff ‖x 1 - x 2‖ * ff ‖x 0 - x 2‖
    ring
  rw [e2, integral_add IR IK.re, integral_re IK, show ∫ p, R p = _ from integral_prod R IR, ← K]
  --> ⊢ |-(∫ (x : Space), ∫ (y : Space × Space), R (x, y) ∂volume ∂volume + RCLike.re (K fc fc fc fc fc fc)) / 8 - value| ≤ error
  simp only [e1, RCLike.re_to_complex]
  --> ⊢ |-(∫ (x : Space), (3 + 6 * ff ‖x‖) * (cv ff x * cv ff x) ∂volume + (K fc fc fc fc fc fc).re) / 8 - value| ≤ error
  rw [abs_le] at E1 E2 ⊢
  --> E1 : -efull ≤ (K fc fc fc fc fc fc).re - full ∧ (K fc fc fc fc fc fc).re - full ≤ efull
  --> E2 : -erings ≤ … ∧ (∫ (x : Space), (3 + 6 * ff ‖x‖) * (cv ff x * cv ff x)) - rings ≤ erings
  --> ⊢ -error ≤ … ∧ -(∫ (x : Space), (3 + 6 * ff ‖x‖) * (cv ff x * cv ff x) ∂volume + (K fc fc fc fc fc fc).re) / 8 - value ≤ error
  rw [value, error]; /-> ⊢ -((erings + efull) / 8) ≤ … - -(rings + full) / 8 ∧ … - -(rings + full) / 8 ≤ (erings + efull) / 8 -/ constructor <;> linarith

end V
end

theorem main : Facts → Claim (2.911617730205733787159953042161) ∧ ¬Claim (2.911617730205733787159953062055) := by
  intro F
  --> F : Facts
  have E := abs_le.1 (V.total_err F)
  --> E : -Numerics.error ≤ (-∫ (x : Fin 3 → Space), graphs 0 (x 0) (x 1) (x 2)) / 8 - Numerics.value ∧ (-∫ (x : Fin 3 → Space), graphs 0 (x 0) (x 1) (x 2)) / 8 - Numerics.value ≤ Numerics.error
  obtain ⟨a, b⟩ := F.2.2.2.2.2.2.2.1
  --> a : 2.911617730205733787159953042161 ≤ Numerics.value - Numerics.error
  --> b : Numerics.value + Numerics.error < 2.911617730205733787159953062055
  unfold Claim
  --> ⊢ 2.911617730205733787159953042161 ≤ (-∫ (x : Fin 3 → Space), graphs 0 (x 0) (x 1) (x 2)) / 8 ∧ ¬2.911617730205733787159953062055 ≤ (-∫ (x : Fin 3 → Space), graphs 0 (x 0) (x 1) (x 2)) / 8
  constructor <;> linarith
```
